# Energy of the molecule C₃H₈FNOS (SMILES CC(S)C(N)OF): bounds proved in Lean

## Problem

I want rigorous lower and upper bounds on the ground-state energy of the molecule C₃H₈FNOS (SMILES CC(S)C(N)OF), in hartree. It has 66 electrons, whose total spin is free. The Hamiltonian is the nonrelativistic Coulomb one, with fixed point nuclei, and the energy includes their repulsion. The Lean file below gives their positions in bohr.

## Result

The exact value is between -785.095 and -744.264. The bounds differ by 5.2% of the size of the lower one.

## The claim in Lean 4

```lean
import Mathlib

open MeasureTheory

abbrev Space := EuclideanSpace ℝ (Fin 3)

/-- `N` quantum particles: their masses, their potential energy, and a condition on their wave function. -/
structure Particles (N : ℕ) where
  mass : Fin N → ℝ
  potential : (Fin N → Space) → ℝ
  Allowed : ((Fin N → Space) → ℝ) → Prop

def Particles.IsState {N : ℕ} (S : Particles N) (ψ : (Fin N → Space) → ℝ) : Prop :=
  ContDiff ℝ (⊤ : ℕ∞) ψ ∧ HasCompactSupport ψ ∧ S.Allowed ψ ∧ ∫ x, ψ x ^ 2 = 1

noncomputable def kinetic {N : ℕ} (mass : Fin N → ℝ) (ψ : (Fin N → Space) → ℝ)
    (x : Fin N → Space) : ℝ :=
  ∑ i, ∑ k, fderiv ℝ ψ x (Pi.single i (EuclideanSpace.single k 1)) ^ 2 / (2 * mass i)

noncomputable def Particles.energy {N : ℕ} (S : Particles N) (ψ : (Fin N → Space) → ℝ) : ℝ :=
  ∫ x, (kinetic S.mass ψ x + S.potential x * ψ x ^ 2)

noncomputable def Particles.groundEnergy {N : ℕ} (S : Particles N) : ℝ :=
  sInf (S.energy '' {ψ | S.IsState ψ})

/-- The Pauli principle for electrons, of which the first `up` have spin up and the rest spin down. -/
def Pauli {N : ℕ} (up : ℕ) (ψ : (Fin N → Space) → ℝ) : Prop :=
  ∀ i j : Fin N, i ≠ j → (i.val < up ↔ j.val < up) → ∀ x, ψ (x ∘ Equiv.swap i j) = -ψ x

/-- The Coulomb energy of electrons at `x`, among nuclei given as (charge, position). -/
noncomputable def coulomb {N : ℕ} (nuclei : List (ℝ × Space)) (x : Fin N → Space) : ℝ :=
  ∑ i, ((∑ j ∈ Finset.Iio i, 1 / ‖x i - x j‖) - (nuclei.map fun n => n.1 / ‖x i - n.2‖).sum)

/-- The Coulomb repulsion of the nuclei, with each pair counted once. -/
noncomputable def nuclearRepulsion : List (ℝ × Space) → ℝ
  | [] => 0
  | n :: rest => (rest.map fun m => n.1 * m.1 / ‖n.2 - m.2‖).sum + nuclearRepulsion rest

/-- `N` electrons, `up` of them with spin up, among fixed nuclei. -/
noncomputable def molecule (N up : ℕ) (nuclei : List (ℝ × Space)) : Particles N where
  mass _ := 1
  potential x := coulomb nuclei x + nuclearRepulsion nuclei
  Allowed := Pauli up

/-- The same particles, with a further condition on their wave function. -/
def Particles.restrict {N : ℕ} (S : Particles N) (P : ((Fin N → Space) → ℝ) → Prop) : Particles N :=
  { S with Allowed := fun ψ => S.Allowed ψ ∧ P ψ }

/-- The same particles, with `V` added to their potential energy. -/
def Particles.perturb {N : ℕ} (S : Particles N) (V : (Fin N → Space) → ℝ) : Particles N :=
  { S with potential := fun x => S.potential x + V x }

/-- The energy levels, by the min-max principle. They are counted from 0, with multiplicity. -/
noncomputable def Particles.level {N : ℕ} (S : Particles N) (k : ℕ) : ℝ :=
  sInf {E | ∃ ψ : Fin (k + 1) → (Fin N → Space) → ℝ, ∀ c : Fin (k + 1) → ℝ, ∑ a, c a ^ 2 = 1 →
    S.IsState (∑ a, c a • ψ a) ∧ S.energy (∑ a, c a • ψ a) ≤ E}

noncomputable def mean {N : ℕ} (f ψ : (Fin N → Space) → ℝ) : ℝ :=
  ∫ x, f x * ψ x ^ 2

/-- The value of `A` in the ground state, or its least value if there are several: the lower limit of
`A ψ` as the energy of `ψ` tends to the lowest. -/
noncomputable def Particles.groundValue {N : ℕ} (S : Particles N) (A : ((Fin N → Space) → ℝ) → ℝ) : ℝ :=
  sSup {a | ∃ ε > 0, ∀ ψ, S.IsState ψ → S.energy ψ ≤ S.groundEnergy + ε → a ≤ A ψ}

noncomputable def nuclei : List (ℝ × Space) :=
  [(6, !₂[-0.304, -3.503, -0.389]), (6, !₂[-0.831, -0.739, -0.96]), (16, !₂[0.37, -0.032, -4.142]),
   (6, !₂[0.445, 1.083, 0.898]), (7, !₂[-0.202, 3.644, 0.308]), (8, !₂[-0.437, 0.817, 3.413]),
   (9, !₂[0.584, -1.304, 4.712]), (1, !₂[1.722, -3.845, -0.316]), (1, !₂[-1.138, -4.045, 1.408]),
   (1, !₂[-1.113, -4.677, -1.869]), (1, !₂[-2.867, -0.378, -0.973]), (1, !₂[0.118, 2.46, -3.943]),
   (1, !₂[2.506, 0.839, 0.825]), (1, !₂[-2.085, 3.917, 0.545]), (1, !₂[0.735, 4.873, 1.438])]

noncomputable def quantity : ℝ :=
  (molecule 66 33 nuclei).groundEnergy

def Claim (bound : ℝ) : Prop :=
  bound ≤ quantity
```

## Numerical facts

These assertions were checked in ball arithmetic. The proof assumes them, as the proposition `Facts` about exact real numbers, with their definitions in the namespace `Numerics`. A body of `...` stands for an array in the certificate.

```python
bits = 96
# ---------- nuclei and Gaussians ----------
def nZ(A: Nat) -> Real:
    return 6 if A == 0 else 6 if A == 1 else 16 if A == 2 else 6 if A == 3 else 7 if A == 4 else 8 if A == 5 else 9 if A == 6 else 1 if A == 7 else 1 if A == 8 else 1 if A == 9 else 1 if A == 10 else 1 if A == 11 else 1 if A == 12 else 1 if A == 13 else 1
def nR(A: Nat, x: Nat) -> Real:
    return (-0.304 if A == 0 else -0.831 if A == 1 else 0.37 if A == 2 else 0.445 if A == 3 else -0.202 if A == 4 else -0.437 if A == 5 else 0.584 if A == 6 else 1.722 if A == 7 else -1.138 if A == 8 else -1.113 if A == 9 else -2.867 if A == 10 else 0.118 if A == 11 else 2.506 if A == 12 else -2.085 if A == 13 else 0.735) if x == 0 else (-3.503 if A == 0 else -0.739 if A == 1 else -0.032 if A == 2 else 1.083 if A == 3 else 3.644 if A == 4 else 0.817 if A == 5 else -1.304 if A == 6 else -3.845 if A == 7 else -4.045 if A == 8 else -4.677 if A == 9 else -0.378 if A == 10 else 2.46 if A == 11 else 0.839 if A == 12 else 3.917 if A == 13 else 4.873) if x == 1 else (-0.389 if A == 0 else -0.96 if A == 1 else -4.142 if A == 2 else 0.898 if A == 3 else 0.308 if A == 4 else 3.413 if A == 5 else 4.712 if A == 6 else -0.316 if A == 7 else 1.408 if A == 8 else -1.869 if A == 9 else -0.973 if A == 10 else -3.943 if A == 11 else 0.825 if A == 12 else 0.545 if A == 13 else 1.438)
def size(i: Nat) -> Nat: ...
def par(i: Nat) -> Real: ...
NB = size(0)
NS = size(1)
ND = size(2)
NSH = size(3)
NSB = size(4)
NU = size(5)
NV = size(6)
NQ = size(7)
NW = size(8)
NA = size(9)
NT = size(10)
NO = size(11)
NF = size(12)
NK = size(13)
NP = size(14)
NM = size(15)
NG = size(16)
NR = NO + NO + NF + NK
NX = ND + NB
mu = par(0)
de = par(1)
eta = par(2)
ep = par(3)
ka = 0.5 - 264 * ep
be = ka - eta
assert 0 < de and 0 < be and 0 <= ep and NB + NS <= ND and NU <= NS
def sa0(s: Nat) -> Real: ...
def si(s: Nat) -> Nat: ...
def sc0(s: Nat, x: Nat) -> Real: ...
def sl(s: Nat) -> Nat: ...
def gs(n: Nat) -> Nat: ...
def gk(n: Nat, x: Nat) -> Nat: ...
@table(NSH)
def sa(s: Nat) -> Real:
    return max(sa0(s), 0.001)
@table(NSH, 3)
def sx(s: Nat, x: Nat) -> Real:
    return nR(si(s), x) if si(s) < 15 else sc0(s, x)
@table(NSH, NSH, 3)
def sdx(s: Nat, t: Nat, x: Nat) -> Real:
    return sx(s, x) - sx(t, x)
def d2(x: Real, y: Real, z: Real) -> Real:
    return x * x + y * y + z * z
@table(NSH, NSH)
def sd(s: Nat, t: Nat) -> Real:
    return d2(sdx(s, t, 0), sdx(s, t, 1), sdx(s, t, 2))
def mom(n: Nat, u: Real, s: Real) -> Real:
    return 1 if n == 0 else u if n == 1 else u * u + s if n == 2 else u * mom(n - 1, u, s) + (n - 1) * s * mom(n - 2, u, s)
def os(k: Nat, l: Nat, u: Real, d: Real, s: Real) -> Real:
    return mom(k, u, s) if l == 0 else os(k + 1, l - 1, u, d, s) + d * os(k, l - 1, u, d, s)
PI = pi
def p32(x: Real) -> Real:
    return x * sqrt(x)
def pre(a: Real, b: Real, c: Real, ab: Real, ac: Real, bc: Real, p: Real) -> Real:
    return p32(PI * p) * exp(-(a * b * ab + c * (a * ac + b * bc)) * p)
def o1(k: Nat, l: Nat, b: Real, c: Real, ab: Real, ca: Real, p: Real) -> Real:
    return 1 if k + l == 0 else os(k, l, (c * ca - b * ab) * p, ab, p / 2)
def lcf(a: Real, k: Nat, s: Nat) -> Real:
    return -4 * a * a if s == 0 else a * (4 * k + 2) if s == 1 else -real(k * (k - 1))
@table(NB, 3, 3)
def lcg(i: Nat, y: Nat, s: Nat) -> Real:
    return lcf(sa(gs(i)), gk(i, y), s)
# degrees in the terms of a Laplacian; s = 1 leaves them unchanged
def kd(i: Nat, y: Nat, s: Nat, x: Nat) -> Nat:
    return gk(i, x) + 2 - 2 * s if x == y else gk(i, x)
@table(NSH, NSH)
def sp(s: Nat, t: Nat) -> Real:
    return 1 / (sa(s) + sa(t))
@table(NSH, NSH)
def spre(s: Nat, t: Nat) -> Real:
    return pre(sa(s), sa(t), 0, sd(s, t), 0, 0, sp(s, t))
def ovd(i: Nat, y: Nat, s: Nat, j: Nat, z: Nat, t: Nat) -> Real:
    return spre(gs(i), gs(j)) * prod(o1(kd(i, y, s, x), kd(j, z, t, x), sa(gs(j)), 0, sdx(gs(i), gs(j), x), 0, sp(gs(i), gs(j))) for x in range(3))
@table(ND, ND)
def ov(i: Nat, j: Nat) -> Real:
    return ovd(i, 0, 1, j, 0, 1)
def lov(i: Nat, j: Nat, z: Nat, t: Nat) -> Real:
    return sum(lcg(i, y, s) * ovd(i, y, s, j, z, t) for y in range(3) for s in range(3))
def ts(j: Nat) -> Nat:
    return gs(NB + j)
assert all(gk(NB + j, x) == 0 for j in range(NS) for x in range(3))
def cu0(j: Nat) -> Real: ...
def cd0(j: Nat) -> Real: ...
def cc0(j: Nat) -> Real: ...
def cu(j: Nat) -> Real:
    return cu0(j) if j < NU else 0
def cd(j: Nat) -> Real:
    return abs(cd0(j)) if j < NV else 0
def cc(j: Nat) -> Real:
    return max(cc0(j), 0.000000001)
assert NV <= NS and NU <= NV and all(si(ts(j)) < 15 for j in range(NV))
#B ---------- radial inequalities and the classical part of the repulsion ----------
def ew0(t: Nat) -> Real: ...
def cw0(t: Nat) -> Real: ...
def ev0(t: Nat) -> Real: ...
def cv0(t: Nat) -> Real: ...
def xs0(q: Nat) -> Real: ...
def xq(A: Nat, q: Nat) -> Real: ...
def rk(A: Nat) -> Real: ...
def ws(t: Nat) -> Real:
    return max(ew0(t), 0.001)
def cw(t: Nat) -> Real:
    return abs(cw0(t))
def ev(t: Nat) -> Real:
    return abs(ev0(t)) if t < NT else 0
def cv(t: Nat) -> Real:
    return abs(cv0(t))
def xs(A: Nat, q: Nat) -> Real:
    return abs(xs0(A * NA + q))
def nrm(s: Real, r: Real) -> Real:
    return exp(-r / s) / p32(PI * s)
def wf(s: Real, r: Real) -> Real:
    return sum(cw(t) * nrm(ws(t) + s, r) for t in range(NW))
def nd(A: Nat, B: Nat) -> Real:
    return d2(nR(A, 0) - nR(B, 0), nR(A, 1) - nR(B, 1), nR(A, 2) - nR(B, 2))
Enuc = sum(nZ(A) * nZ(B) / sqrt(nd(A, B)) if A < B else 0 for A in range(15) for B in range(15))
Jaux = sum(xq(A, q) * xq(B, r) * wf(xs(A, q) + xs(B, r), nd(A, B)) for A in range(15) for q in range(NA) for B in range(15) for r in range(NA))
def rn(A: Nat) -> Nat:
    return NV + NW * NA if A < 15 else NW + NT
def ra(A: Nat, j: Nat) -> Real:
    return (sa(ts(j)) if j < NV else 1 / (ws((j - NV) // NA) + xs(A, (j - NV) % NA))) if A < 15 else (1 / ws(j) if j < NW else ev(j - NW))
def rc(A: Nat, j: Nat) -> Real:
    return -((cu(j) + cd(j) if si(ts(j)) == A else 0) if j < NV else xq(A, (j - NV) % NA) * cw((j - NV) // NA) / p32(PI / ra(A, j))) if A < 15 else (cw(j) / p32(PI * ws(j)) if j < NW else cv(j - NW))
def rz(A: Nat) -> Real:
    return nZ(A) if A < 15 else -1
def re(A: Nat) -> Real:
    return nZ(A) * ep if A < 15 else 0
def rg(k: Nat) -> Real: ...
NG1 = size(17)
@table(16, NV + NW * NA)
def rat(A: Nat, j: Nat) -> Real:
    return ra(A, j) if j < rn(A) else 0
@table(16, NV + NW * NA)
def rct(A: Nat, j: Nat) -> Real:
    return rc(A, j) if j < rn(A) else 0
def rbd(A: Nat, r: Real, r1: Real) -> Real:
    h = r1 * r1 - r * r
    @table(rn(A))
    def g(j: Nat) -> Real:
        return 0 if rct(A, j) == 0 else rct(A, j) * exp(-rat(A, j) * (r * r))
    return (rz(A) / r + abs(rz(A)) * h**2 / r**5 + sum(0 if rct(A, j) == 0 else g(j) + abs(g(j)) * (rat(A, j) * h)**2 for j in range(rn(A)))
            + max(0, -h * (rz(A) / (2 * r**3) + sum(g(j) * rat(A, j) for j in range(rn(A))))) - re(A) / (r1 * r1))
assert all(0 < rg(k) and all(rbd(A, rg(k), rg(k + 1)) <= rk(A) for A in range(16)) for k in range(NG1))
assert 0 < rg(NG1) and all(0 <= rk(A) and 0 <= re(A) and sum(abs(rct(A, j)) for j in range(rn(A))) * rg(0) + rz(A) <= re(A) / rg(0)
    and abs(rz(A)) / rg(NG1) + sum(abs(rct(A, j)) * exp(-rat(A, j) * rg(NG1)**2) for j in range(rn(A))) <= rk(A) for A in range(16))
#C ---------- the cloud of Gaussians that dominates the potential ----------
@table(2, NS)
def bc(m: Nat, j: Nat) -> Real:
    return cu(j) + 3 * cd(j) - cc(j) if m == 0 else cc(j) / (2 * sa(ts(j)))
def cut(m: Nat, j: Nat) -> Real: ...
def brad(m: Nat, j: Nat) -> Real:
    return sqrt(cut(m, j) / sa(ts(j)))
def bK(m: Nat) -> Real:
    return -mu - de if m == 0 else eta
def bfar(m: Nat) -> Real:
    return sum(max(bc(m, j), 0) * exp(-cut(m, j)) for j in range(NS))
@table(2)
def bL(m: Nat) -> Real:
    return bK(m) - bfar(m)
@table(2, NS, 3)
def blo(m: Nat, j: Nat, x: Nat) -> Real:
    return sx(ts(j), x) - brad(m, j)
@table(2, NS, 3)
def bhi(m: Nat, j: Nat, x: Nat) -> Real:
    return sx(ts(j), x) + brad(m, j)
def tay(a: Real, c: Real, s: Real, M: Real, h: Real) -> Real:
    return c * exp(-a * s) if (c < 0 and 5 * a * h * h < 1) or (0 <= c and M < 1) else 0
def top(a: Real, c: Real, M: Real, g: Real, h: Real, p: Real, q: Real, r: Real) -> Real:
    return (g * (1 - 3 * a * h * h) if c < 0 else g * (1 + 0.73 * M * M)) if (c < 0 and 5 * a * h * h < 1) or (0 <= c and M < 1) else (0 if c < 0 else c * exp(-a * d2(max(abs(p) - h, 0), max(abs(q) - h, 0), max(abs(r) - h, 0))))
# neighbour lists of cells
def cn(c: Nat) -> Nat: ...
def cm(c: Nat) -> Nat: ...
def co(c: Nat) -> Nat: ...
def cl0(k: Nat) -> Nat: ...
def clo(c: Nat, x: Nat) -> Real: ...
def chi(c: Nat, x: Nat) -> Real: ...
def cell(n: Nat) -> Nat: ...
NC = size(19)
def cl(c: Nat, k: Nat) -> Nat:
    return cl0(co(c) + k)
def bval(m: Nat, c: Nat, x: Real, y: Real, z: Real, h: Real) -> Real:
    x0 = x - h
    x1 = x + h
    y0 = y - h
    y1 = y + h
    z0 = z - h
    z1 = z + h
    @table(cn(c))
    def far(j: Nat) -> Nat:
        return 1 if z1 < blo(m, cl(c, j), 2) or bhi(m, cl(c, j), 2) < z0 or y1 < blo(m, cl(c, j), 1) or bhi(m, cl(c, j), 1) < y0 or x1 < blo(m, cl(c, j), 0) or bhi(m, cl(c, j), 0) < x0 else 0
    @table(cn(c))
    def M(j: Nat) -> Real:
        return 0 if far(j) == 1 else 2 * sa(ts(cl(c, j))) * h * (abs(x - sx(ts(cl(c, j)), 0)) + abs(y - sx(ts(cl(c, j)), 1)) + abs(z - sx(ts(cl(c, j)), 2)))
    @table(cn(c))
    def g(j: Nat) -> Real:
        return 0 if far(j) == 1 else tay(sa(ts(cl(c, j))), bc(m, cl(c, j)), d2(x - sx(ts(cl(c, j)), 0), y - sx(ts(cl(c, j)), 1), z - sx(ts(cl(c, j)), 2)), M(j), h)
    def gr(w: Real, k: Nat) -> Real:
        return abs(sum(0 if far(j) == 1 else g(j) * sa(ts(cl(c, j))) * (w - sx(ts(cl(c, j)), k)) for j in range(cn(c))))
    return sum(0 if far(j) == 1 else top(sa(ts(cl(c, j))), bc(m, cl(c, j)), M(j), g(j), h, x - sx(ts(cl(c, j)), 0), y - sx(ts(cl(c, j)), 1), z - sx(ts(cl(c, j)), 2)) for j in range(cn(c))) + 2 * h * (gr(x, 0) + gr(y, 1) + gr(z, 2))
# an octree; kid(n) = 0 marks a leaf
def kid(n: Nat) -> Nat: ...
def bn(n: Nat, x: Nat) -> Nat: ...
def bx(n: Nat, x: Nat) -> Real:
    return (2 * bn(n, x) + 1) * (48 / 2**bn(n, 3)) - 48
NN = size(18)
assert 2 <= NN and all(bn(m, 4) == m and all(bn(m, x) == 0 for x in range(4)) for m in range(2))
assert all(cell(n) < NC and cm(cell(n)) == bn(n, 4) and all(clo(cell(n), x) <= bx(n, x) - 48 / 2**bn(n, 3) and bx(n, x) + 48 / 2**bn(n, 3) <= chi(cell(n), x) for x in range(3)) and bval(bn(n, 4), cell(n), bx(n, 0), bx(n, 1), bx(n, 2), 48 / 2**bn(n, 3)) <= bL(bn(n, 4)) if kid(n) == 0 else
    n < kid(n) and kid(n) + 8 <= NN and all(bn(kid(n) + c, 4) == bn(n, 4) and bn(kid(n) + c, 3) == bn(n, 3) + 1 and all(bn(kid(n) + c, x) == 2 * bn(n, x) + c // 2**x % 2 for x in range(3)) for c in range(8)) for n in range(NN))
assert 0 <= bL(0) and 0 <= bL(1) and all(-48 <= blo(m, j, x) and bhi(m, j, x) <= 48 for m in range(2) for j in range(NS) for x in range(3))
#D
def coul(s: Real, r: Real) -> Real:
    return 2 / sqrt(PI * s) * boys(0, r / s) if r < 0.000000000001 else erf(sqrt(r / s)) / sqrt(r)
def FP(k: Nat, j: Nat) -> Real: ...
@table(NS)
def tv(j: Nat) -> Real:
    return p32(PI / sa(ts(j)))
@table(NS, NS)
def K0(i: Nat, j: Nat) -> Real:
    return tv(i) * tv(j) * coul(1 / sa(ts(i)) + 1 / sa(ts(j)), sd(ts(i), ts(j))) / (4 * PI * be)
def Kk(i: Nat, j: Nat, e: Real) -> Real:
    return K0(i, j) + (e * tv(i) / cc(i) if i == j else 0)
@table(NS, NF)
def KF(i: Nat, k: Nat) -> Real:
    return sum(FP(k, j) * Kk(i, j, 0.0000002) for j in range(NS))
assert psd(NS, lambda i, j: Kk(i, j, 0.0000001))
assert psd(NS + NS, lambda i, j: (Kk(i, j, 0.0000002) + sum(KF(i, k) * KF(j, k) for k in range(NF)) if j < NS else 2 * Kk(i, j - NS, 0.0000002)) if i < NS else (tv(i - NS) / cc(i - NS) if i == j else 0))
#E ---------- matrices of the local one-body operator and of its square ----------
def q1(q: Nat) -> Nat: ...
def q2(q: Nat) -> Nat: ...
@table(NU + 1)
def va(v: Nat) -> Real:
    return sa(ts(v)) if v < NU else 0
@table(NU + 1)
def vw(v: Nat) -> Real:
    return cu(v) if v < NU else mu
def vK(v: Nat, w: Nat) -> Real:
    return vw(v) * vw(w) * (1 if NU <= v and NU <= w else exp(-(va(v) * va(w) / (va(v) + va(w))) * sd(ts(v), ts(w))))
def qm(q: Nat) -> Nat:
    return 1 if q1(q) == q2(q) else 2
@table(NU + 1, NU + 1)
def cnt(v: Nat, w: Nat) -> Nat:
    return sum(qm(q) if q1(q) == v and q2(q) == w else 0 for q in range(NQ))
assert all(q1(q) < NU + 1 and q2(q) < NU + 1 for q in range(NQ))
rest = sum(abs((1 - (real(cnt(v, w)) + cnt(w, v)) / 2) * vK(v, w)) for v in range(NU + 1) for w in range(NU + 1))
@table(NQ)
def qa(q: Nat) -> Real:
    return va(q1(q)) + va(q2(q))
@table(NQ)
def qw(q: Nat) -> Real:
    return qm(q) * vK(q1(q), q2(q))
@table(NQ, 3)
def qc(q: Nat, x: Nat) -> Real:
    return 0 if NU <= q1(q) and NU <= q2(q) else (va(q1(q)) * sx(ts(q1(q)), x) + va(q2(q)) * sx(ts(q2(q)), x)) / qa(q)
@table(NSB, NQ, 3)
def qdx(s: Nat, q: Nat, x: Nat) -> Real:
    return qc(q, x) - sx(s, x)
@table(NSB, NQ)
def qd(s: Nat, q: Nat) -> Real:
    return d2(qdx(s, q, 0), qdx(s, q, 1), qdx(s, q, 2))
@table(NSB, NSH, NU + 1)
def PF(s: Nat, t: Nat, v: Nat) -> Real:
    return vw(v) * pre(sa(s), sa(t), va(v), sd(s, t), sd(s, ts(v)), sd(t, ts(v)), 1 / (sa(s) + sa(t) + va(v)))
def o3(i: Nat, j: Nat, c: Real, u: Nat, p: Real) -> Real:
    def f(x: Nat) -> Real:
        return o1(gk(i, x), gk(j, x), sa(gs(j)), c, sdx(gs(i), gs(j), x), sdx(u, gs(i), x), p)
    return f(0) * f(1) * f(2)
@table(NB, ND)
def H1(i: Nat, j: Nat) -> Real:
    return ka * lov(i, j, 0, 1) - sum(PF(gs(i), gs(j), v) * o3(i, j, va(v), ts(v), 1 / (sa(gs(i)) + sa(gs(j)) + va(v))) for v in range(NU + 1))
@table(NSB, NSB, NV)
def PD(s: Nat, t: Nat, v: Nat) -> Real:
    return 0 if cd(v) == 0 else cd(v) * pre(sa(s), sa(t), sa(ts(v)), sd(s, t), sd(s, ts(v)), sd(t, ts(v)), 1 / (sa(s) + sa(t) + sa(ts(v))))
@table(NB, NB)
def DL0(i: Nat, j: Nat) -> Real:
    return 0 if i < j else sum(0 if cd(v) == 0 else PD(gs(i), gs(j), v) * o3(i, j, sa(ts(v)), ts(v), 1 / (sa(gs(i)) + sa(gs(j)) + sa(ts(v)))) for v in range(NV))
def sr(s: Nat) -> Nat: ...
def Wd(i: Nat, j: Nat) -> Real: ...
def We(i: Nat) -> Real: ...
def bad(s: Nat, t: Nat) -> Nat:
    @table(NQ)
    def p(q: Nat) -> Real:
        return 1 / (sa(s) + sa(t) + qa(q))
    @table(NQ)
    def w(q: Nat) -> Real:
        return qw(q) * pre(sa(s), sa(t), qa(q), sd(s, t), qd(s, q), qd(t, q), p(q))
    @table(3, NQ)
    def u(x: Nat, q: Nat) -> Real:
        return (qa(q) * qdx(s, q, x) - sa(t) * sdx(s, t, x)) * p(q)
    @table(NQ)
    def hp(q: Nat) -> Real:
        return p(q) / 2
    @table(3, sl(s), sl(t), NQ)
    def T(x: Nat, k: Nat, l: Nat, q: Nat) -> Real:
        return os(k, l, u(x, q), sdx(s, t, x), hp(q))
    @table(sl(s), sl(t), NQ)
    def T0(k: Nat, l: Nat, q: Nat) -> Real:
        return w(q) * T(0, k, l, q)
    @table(3, sl(s) + 2, sl(t) + 2, NU + 1)
    def U(x: Nat, k: Nat, l: Nat, v: Nat) -> Real:
        return o1(k, l, sa(t), va(v), sdx(s, t, x), sdx(ts(v), s, x), 1 / (sa(s) + sa(t) + va(v)))
    def J(i: Nat, y: Nat, a: Nat, j: Nat, z: Nat, b: Nat) -> Real:
        return sum(PF(s, t, v) * (U(0, kd(i, y, a, 0), kd(j, z, b, 0), v) * U(1, kd(i, y, a, 1), kd(j, z, b, 1), v) * U(2, kd(i, y, a, 2), kd(j, z, b, 2), v)) for v in range(NU + 1))
    def ex(i: Nat, j: Nat) -> Real:
        return (ka * ka * sum(lcg(j, z, b) * lov(i, j, z, b) for z in range(3) for b in range(3))
            - ka * sum(0 if lcg(i, y, a) == 0 else lcg(i, y, a) * J(i, y, a, j, 0, 1) for y in range(3) for a in range(3))
            - ka * sum(0 if lcg(j, y, a) == 0 else lcg(j, y, a) * J(i, 0, 1, j, y, a) for y in range(3) for a in range(3))
            + sum(T0(gk(i, 0), gk(j, 0), q) * T(1, gk(i, 1), gk(j, 1), q) * T(2, gk(i, 2), gk(j, 2), q) for q in range(NQ)) + rest * ov(i, j))
    return sum(sum((0 if abs(ex(i, j) - Wd(i, j)) <= We(i) * We(j) else 1) if gs(j) == t else 0 for j in range(NB)) if gs(i) == s else 0 for i in range(NB))
assert all(gs(i) < NSB for i in range(NB))
assert all(sr(s) < sr(t) or bad(s, t) == 0 for s in range(NSB) for t in range(NSB))
def HH(i: Nat, j: Nat) -> Real:
    return (Wd(i, j) if sr(gs(j)) <= sr(gs(i)) else Wd(j, i)) + (NB * We(i)**2 if i == j else 0)
#F ---------- short-range pairs ----------
def po(A: Nat) -> Nat: ...
def pn(A: Nat) -> Nat: ...
def bo(A: Nat) -> Nat: ...
def bl(A: Nat) -> Nat: ...
def nm(c: Nat) -> Nat: ...
def ma0(c: Nat, m: Nat) -> Nat: ...
def ms(c: Nat, m: Nat) -> Nat: ...
def oa0(L: Nat) -> Nat: ...
def oc(L: Nat, i: Nat) -> Real: ...
def eps0(c: Nat, a: Nat, b: Nat) -> Real: ...
def Ph0(c: Nat, m: Nat, t: Nat, i: Nat, j: Nat) -> Real: ...
def Y0(c: Nat, m: Nat, a: Nat, b: Nat) -> Real: ...
def X0(c: Nat, m: Nat, L: Nat, k: Nat) -> Real: ...
def fit(L: Nat, t: Nat, n: Nat) -> Real: ...
def ma(c: Nat, m: Nat) -> Nat:
    return ma0(c, m) % 7
def oa(L: Nat) -> Nat:
    return oa0(L) % 7
def eps(c: Nat, a: Nat, b: Nat) -> Real:
    return abs(eps0(c, a, b))
def sg(c: Nat, m: Nat) -> Real:
    return 1 if c == 0 and ms(c, m) == 0 else -1
def ps(A: Nat, i: Nat) -> Nat:
    return gs(po(A) + i)
def pk(A: Nat, i: Nat, x: Nat) -> Nat:
    return gk(po(A) + i, x)
assert all(po(A) + pn(A) <= ND and bo(A) + bl(A) <= ND and all(si(ps(A, i)) == A and pk(A, i, 0) + pk(A, i, 1) + pk(A, i, 2) <= 1 for i in range(pn(A))) and all(si(gs(bo(A) + n)) == A for n in range(bl(A))) for A in range(7))
@table(NO)
def onn(L: Nat) -> Real:
    return sum(oc(L, i) * sum(oc(L, j) * ov(po(oa(L)) + i, po(oa(L)) + j) for j in range(pn(oa(L)))) for i in range(pn(oa(L))))
assert all(0 < onn(L) and onn(L) <= 1 for L in range(NO))
@table(2, NM, NT, NP, NP)
def Phi(c: Nat, m: Nat, t: Nat, i: Nat, j: Nat) -> Real:
    return Ph0(c, m, t, i, j) + sg(c, m) * Ph0(c, m, t, j, i)
@table(2, NM, NO, NO)
def Ym(c: Nat, m: Nat, a: Nat, b: Nat) -> Real:
    return Y0(c, m, a, b) + sg(c, m) * Y0(c, m, b, a) if oa(a) == ma(c, m) and oa(b) == ma(c, m) else 0
@table(2, NM, NO, NO)
def Ye(c: Nat, m: Nat, a: Nat, b: Nat) -> Real:
    return (eps(c, a, b) + eps(c, b, a)) * Ym(c, m, a, b)
@table(2, NM, NT + 1, NP, NP)
def CF(c: Nat, m: Nat, t: Nat, i: Nat, j: Nat) -> Real:
    return cv(t) * Phi(c, m, t, i, j) if t < NT else sum(oc(a, i) * sum(Ye(c, m, a, b) * oc(b, j) for b in range(NO)) if oa(a) == ma(c, m) else 0 for a in range(NO))
@table(7, NP, 7, NP, 3)
def pP(A: Nat, i: Nat, B: Nat, k: Nat, x: Nat) -> Real:
    return (sa(ps(A, i)) * sx(ps(A, i), x) + sa(ps(B, k)) * sx(ps(B, k), x)) / (sa(ps(A, i)) + sa(ps(B, k)))
@table(7, NP, 7, NP)
def pK(A: Nat, i: Nat, B: Nat, k: Nat) -> Real:
    return sa(ps(A, i)) * sa(ps(B, k)) / (sa(ps(A, i)) + sa(ps(B, k))) * sd(ps(A, i), ps(B, k))
def epo(i: Nat, k: Nat, j: Nat, l: Nat, u: Real, d: Real, s: Real, v: Real, e: Real, r: Real, h: Real) -> Real:
    return os(i, k, u, d, s) if j + l == 0 else os(j, l, v, e, r) * os(i, k, u, d, s) + h * (j * (v + e)**l + l * v**j) * os(i + 1, k, u, d, s) + (0 if j * l == 0 else h**2 * j * l * os(i + 2, k, u, d, s))
def eri(t: Real, A: Nat, i: Nat, j: Nat, B: Nat, k: Nat, l: Nat) -> Real:
    p = sa(ps(A, i)) + sa(ps(B, k))
    q = sa(ps(A, j)) + sa(ps(B, l))
    qt = 1 / (q + t)
    h = t * qt
    pt = 1 / (p + q * h)
    w = q * h * pt
    def f(x: Nat) -> Real:
        return 1 if pk(A, i, x) + pk(B, k, x) + pk(A, j, x) + pk(B, l, x) == 0 else epo(pk(A, i, x), pk(B, k, x), pk(A, j, x), pk(B, l, x),
            pP(A, i, B, k, x) - sx(ps(A, i), x) + w * (pP(A, j, B, l, x) - pP(A, i, B, k, x)), sdx(ps(A, i), ps(B, k), x), pt / 2,
            pP(A, j, B, l, x) - sx(ps(A, j), x) + h * (sx(ps(A, i), x) - pP(A, j, B, l, x)), sdx(ps(A, j), ps(B, l), x), qt / 2, h)
    return p32(PI * qt * (PI * pt)) * exp(-(pK(A, i, B, k) + pK(A, j, B, l) + p * w * d2(pP(A, i, B, k, 0) - pP(A, j, B, l, 0), pP(A, i, B, k, 1) - pP(A, j, B, l, 1), pP(A, i, B, k, 2) - pP(A, j, B, l, 2)))) * (f(0) * f(1) * f(2))
@table(NT, 7, NP, NP, 7, NP, NP)
def ER(t: Nat, B: Nat, k: Nat, l: Nat, A: Nat, i: Nat, j: Nat) -> Real:
    return eri(ev(t), B, k, l, A, i, j) if k < pn(B) and l < pn(B) and i < pn(A) and j < pn(A) else 0
@table(2, NM, NT, 7, NP, NP)
def EP(c: Nat, m: Nat, t: Nat, B: Nat, k: Nat, l: Nat) -> Real:
    return sum(0 if Phi(c, m, t, i, j) == 0 else Phi(c, m, t, i, j) * ER(t, B, k, l, ma(c, m), i, j) for i in range(pn(ma(c, m))) for j in range(pn(ma(c, m)))) if k < pn(B) and l < pn(B) else 0
assert all(psd(nm(c), lambda m, n: (1 if m == n else 0)
    - sum(cv(t) * sum(Phi(c, m, t, i, j) * EP(c, n, t, ma(c, m), i, j) for i in range(pn(ma(c, m))) for j in range(pn(ma(c, m)))) for t in range(NT))
    - sum(Ye(c, m, a, b) * Ym(c, n, a, b) for a in range(NO) for b in range(NO))) for c in range(2))
@table(2, NM)
def FN(c: Nat, m: Nat) -> Real:
    return sum(0 if (t < NT or i != j) and CF(c, m, t, i, j) == 0 else CF(c, m, t, i, j) * sum(0 if (u < NT or k != l) and CF(c, m, u, k, l) == 0 else CF(c, m, u, k, l) * eri(ev(t) + ev(u), ma(c, m), i, j, ma(c, m), k, l)
        for u in range(NT + 1) for k in range(pn(ma(c, m))) for l in range(pn(ma(c, m)))) for t in range(NT + 1) for i in range(pn(ma(c, m))) for j in range(pn(ma(c, m))))
def Xm(c: Nat, m: Nat, L: Nat, k: Nat) -> Real:
    return X0(c, m, L, k) if oa(L) == ma(c, m) else 0
def XX(a: Nat, b: Nat) -> Real:
    return sum((1 + c) * sum(sum(Xm(c, m, a, k) * sum(Xm(c, m, b, l) * ov(po(ma(c, m)) + k, po(ma(c, m)) + l) for l in range(pn(ma(c, m)))) for k in range(pn(ma(c, m)))) for m in range(nm(c))) for c in range(2))
@table(NO, NT + 1, NP, NP, NP)
def Om(L: Nat, t: Nat, i: Nat, j: Nat, k: Nat) -> Real:
    return sum((1 + c) * sum(X0(c, m, L, k) * CF(c, m, t, i, j) if oa(L) == ma(c, m) else 0 for m in range(nm(c))) for c in range(2))
# the functions p_i (g_t * p_j p_k), less their fit, as one list of concentric Gaussians
def la0(A: Nat, t: Nat, i: Nat, j: Nat, k: Nat) -> Real:
    return sa(ps(A, i)) + (sa(ps(A, j)) + sa(ps(A, k))) * ev(t) / (sa(ps(A, j)) + sa(ps(A, k)) + ev(t))
def lk1(A: Nat, i: Nat, j: Nat, k: Nat, d: Nat, x: Nat) -> Nat:
    return pk(A, i, x) + pk(A, j, x) + pk(A, k, x) if d == 0 else pk(A, i, x)
def lc0(A: Nat, t: Nat, j: Nat, k: Nat, d: Nat) -> Real:
    p = sa(ps(A, j)) + sa(ps(A, k)) + ev(t)
    return p32(PI / p) * (prod((ev(t) / p)**(pk(A, j, x) + pk(A, k, x)) for x in range(3)) if d == 0 else sum(pk(A, j, x) * pk(A, k, x) for x in range(3)) / p / 2)
@table(7, 7, 7)
def m3t(a: Nat, b: Nat, c: Nat) -> Real:
    return p32(PI) * mom(a, 0, 0.5) * mom(b, 0, 0.5) * mom(c, 0, 0.5)
@table(NT + 1, NO)
def leak(t: Nat, L: Nat) -> Real:
    A = oa(L)
    n = pn(A)
    N = n * n * n * 2
    @table(N + bl(A))
    def a(s: Nat) -> Real:
        return la0(A, t, s // 2 // n // n, s // 2 // n % n, s // 2 % n) if s < N else sa(gs(bo(A) + (s - N)))
    @table(N + bl(A), 3)
    def k(s: Nat, x: Nat) -> Nat:
        return lk1(A, s // 2 // n // n, s // 2 // n % n, s // 2 % n, s % 2, x) if s < N else gk(bo(A) + (s - N), x)
    @table(N + bl(A))
    def c(s: Nat) -> Real:
        return Om(L, t, s // 2 // n // n, s // 2 // n % n, s // 2 % n) * lc0(A, t, s // 2 // n % n, s // 2 % n, s % 2) if s < N else -fit(L, t, s - N)
    @table(N + bl(A))
    def z(s: Nat) -> Nat:
        return 0 if c(s) == 0 else 1
    def o(s: Nat, u: Nat) -> Real:
        return m3t(k(s, 0) + k(u, 0), k(s, 1) + k(u, 1), k(s, 2) + k(u, 2)) / sqrt(a(s) + a(u))**(k(s, 0) + k(u, 0) + (k(s, 1) + k(u, 1)) + (k(s, 2) + k(u, 2)) + 3)
    return sum(0 if z(s) == 0 else c(s) * (c(s) * o(s, s) + 2 * sum(0 if z(u) == 0 else c(u) * o(s, u) for u in range(s))) for s in range(N + bl(A)))
def lk(L: Nat, t: Nat) -> Real:
    return sqrt(max(leak(t, L), 0.0000000001))
Cpair = show(sum((1 + c) * sum(FN(c, m) for m in range(nm(c))) for c in range(2))) + show(sum(4 * lk(L, t) for L in range(NO) for t in range(NT + 1)))
#G ---------- the one-body certificate ----------
def UK(k: Nat, n: Nat) -> Real: ...
def YY(k: Nat, i: Nat) -> Real: ...
def ZZ(k: Nat, l: Nat) -> Real: ...
@table(NR, NX)
def uc(k: Nat, n: Nat) -> Real:
    return ((oc(k, n - po(oa(k))) if po(oa(k)) <= n and n < po(oa(k)) + pn(oa(k)) else 0) if k < NO else
        (sum(fit(k - NO, t, n - bo(oa(k - NO))) for t in range(NT + 1)) if bo(oa(k - NO)) <= n and n < bo(oa(k - NO)) + bl(oa(k - NO)) else 0) if k < NO + NO else
        (FP(k - (NO + NO), n - NB) if NB <= n and n < NB + NS else 0) if k < NO + NO + NF else UK(k - (NO + NO + NF), n))
@table(NX, NX)
def GM(m: Nat, n: Nat) -> Real:
    return (ov(m, n) if n < ND else H1(n - ND, m)) if m < ND else (H1(m - ND, n) if n < ND else HH(m - ND, n - ND))
@table(NX, NR)
def UG(n: Nat, k: Nat) -> Real:
    return sum(0 if uc(k, m) == 0 else uc(k, m) * GM(n, m) for m in range(NX))
@table(NR, NX)
def RC(k: Nat, n: Nat) -> Real:
    return sum(ZZ(k, l) * uc(l, n) for l in range(NR)) - (0 if n < ND else YY(k, n - ND))
@table(NX, NR)
def RG(n: Nat, k: Nat) -> Real:
    return sum(ZZ(k, l) * UG(n, l) for l in range(NR)) - sum(YY(k, i) * GM(n, ND + i) for i in range(NB))
@table(NR, NR)
def AE(k: Nat, l: Nat) -> Real:
    return (1 if k == l else 0) - sum(YY(k, i) * UG(i, l) for i in range(NB))
@table(NB, NB)
def HD(i: Nat, j: Nat) -> Real:
    return H1(i, j) - 1.5 * (DL0(j, i) if i < j else DL0(i, j))
@table(NB, NR)
def HY(i: Nat, k: Nat) -> Real:
    return sum(YY(k, j) * HD(i, j) for j in range(NB))
@table(NR, NR)
def QQ(k: Nat, l: Nat) -> Real:
    return (2 * sum(ZZ(k, m) * AE(l, m) for m in range(NR)) - sum(RC(k, n) * RG(n, l) for n in range(NX)) / de + sum(YY(k, i) * HY(i, l) for i in range(NB))
        - sum(AE(k, NO + NO + f) * AE(l, NO + NO + f) for f in range(NF))
        + sum((1 if k == NO + NO + NF + f else 0) * real(1 if l == NO + NO + NF + f else 0) for f in range(NK))
        + sum((1 if k == L else 0) * (2 * real(1 if l == NO + L else 0) - sum(eps(c, a, L) for c in range(2) for a in range(NO)) * (1 if l == L else 0)) for L in range(NO))
        - (XX(k, l) if k < NO and l < NO else 0))
assert psd(NR, lambda k, l: QQ(k, l))
Elow = Enuc - Jaux / 2 - 33 * wf(0, 0) - 2145 * rk(15) + 66 * (mu - sum(rk(A) for A in range(15))) - Cpair - sum(2 * sum(uc(NO + NO + NF + f, n) * UG(n, NO + NO + NF + f) for n in range(NX)) for f in range(NK))
assert -785.095 <= show(Elow)
#H ---------- upper bound: a Slater determinant ----------
def ha0(i: Nat) -> Real: ...
def hx(i: Nat, x: Nat) -> Real: ...
def hC(a: Nat, i: Nat) -> Real: ...
def ha(i: Nat) -> Real:
    return max(ha0(i), 0.001)
def hd(i: Nat, j: Nat) -> Real:
    return d2(hx(i, 0) - hx(j, 0), hx(i, 1) - hx(j, 1), hx(i, 2) - hx(j, 2))
@table(NG, NG)
def hs(i: Nat, j: Nat) -> Real:
    return 1 / (ha(i) + ha(j))
@table(NG, NG)
def hS(i: Nat, j: Nat) -> Real:
    return exp(-(ha(i) * ha(j) / (ha(i) + ha(j))) * hd(i, j)) * p32(PI / (ha(i) + ha(j)))
@table(NG, NG, 3)
def hP(i: Nat, j: Nat, x: Nat) -> Real:
    return (ha(i) * hx(i, x) + ha(j) * hx(j, x)) / (ha(i) + ha(j))
# Gram-Schmidt: row a, column i
@table(33, NG)
def hSC(a: Nat, i: Nat) -> Real:
    return sum(hC(a, j) * hS(i, j) for j in range(NG))
@table(33, 33)
def hO(a: Nat, b: Nat) -> Real:
    return sum(hC(a, i) * hSC(b, i) for i in range(NG))
@table(34, 33, 33)
def GS(k: Nat, a: Nat, b: Nat) -> Real:
    def dot(c: Nat) -> Real:
        return 0 if k == 0 else sum(GS(k - 1, c, i) * sum(GS(k - 1, k - 1, j) * hO(i, j) for j in range(33)) for i in range(33))
    return (1 if a == b else 0) if k == 0 else GS(k - 1, a, b) - (dot(a) / dot(k - 1) if k <= a else 0) * GS(k - 1, k - 1, b)
@table(34, 33)
def GN(k: Nat, a: Nat) -> Real:
    return sum(GS(k, a, i) * sum(GS(k, a, j) * hO(i, j) for j in range(33)) for i in range(33))
assert all(0 < GN(k, a) for k in range(34) for a in range(33))
@table(33, NG)
def hU(a: Nat, i: Nat) -> Real:
    return 1 / sqrt(GN(33, a)) * sum(GS(33, a, b) * hC(b, i) for b in range(33))
@table(NG, NG)
def hD(i: Nat, j: Nat) -> Real:
    return sum(hU(a, i) * hU(a, j) for a in range(33))
def hT(i: Nat, j: Nat) -> Real:
    m = ha(i) * ha(j) / (ha(i) + ha(j))
    return hS(i, j) * m * (6 - 4 * m * hd(i, j))
def hV(i: Nat, j: Nat) -> Real:
    return sum(nZ(A) * (hS(i, j) * coul(hs(i, j), d2(hP(i, j, 0) - nR(A, 0), hP(i, j, 1) - nR(A, 1), hP(i, j, 2) - nR(A, 2)))) for A in range(15))
@table(NG, NG)
def hB(i: Nat, j: Nat) -> Real:
    return 2 / sqrt(PI * hs(i, j))
def term(i: Nat, j: Nat, k: Nat, l: Nat) -> Real:
    g = (4 * hD(i, j) * hD(k, l) - hD(i, l) * hD(j, k) - hD(i, k) * hD(j, l)) * hS(i, j) * hS(k, l)
    return max(g, 0) * hB(i, j) if abs(g) < 0.0000000006 else g * coul(hs(i, j) + hs(k, l), d2(hP(i, j, 0) - hP(k, l, 0), hP(i, j, 1) - hP(k, l, 1), hP(i, j, 2) - hP(k, l, 2)))
def tw(i: Nat, j: Nat) -> Nat:
    return 1 if i == j else 2
@table(NG, NG)
def E2(i: Nat, j: Nat) -> Real:
    return sum(tw(i, k) * sum(term(i, j, k, l) if k == l else 2 * term(i, j, k, l) for l in range(k + 1)) for k in range(i + 1)) if j <= i else 0
Eup = sum(hD(i, j) * hT(i, j) for i in range(NG) for j in range(NG)) - 2 * sum(hD(i, j) * hV(i, j) for i in range(NG) for j in range(NG)) + sum(tw(i, j) * E2(i, j) for i in range(NG) for j in range(i + 1)) / 2 + Enuc
assert show(Eup) < -744.264
assert all(all(cl(c, k) < NS and all(cl(c, l) < cl(c, k) for l in range(k)) for k in range(cn(c))) and all(0 < sum(1 if chi(c, x) <= blo(cm(c), j, x) or bhi(cm(c), j, x) <= clo(c, x) else 0 for x in range(3)) or 0 < sum(1 if cl(c, k) == j else 0 for k in range(cn(c))) for j in range(NS)) for c in range(NC))
```

The certificate's arrays, by value or by size: gs: 3456; gk: 3456 × 3; sa0: 2542; sc0: 2542 × 3; si: 2542; sl: 191; cu0: 164; cd0: 300; cc0: 2121; ew0: 19; cw0: 19; ev0 = [2.68, 8.8, 29.599999999999998, 103.99999999999999, 399.9999999999999, 2240.0]; cv0 = [1.1434530457582817, 1.9410833397968963, 3.875864878887426, 7.154898786757681, 16.388325219623763, 49.761581244415446]; xs0: 45; xq: 15 × 3; rg: 31998; rk: 16; kid: 1271530; bn: 1271530 × 5; cut: 2 × 2121; q1: 7705; q2: 7705; sr: 191; We: 896; Wd: 896 × 896; po = [3017, 3077, 3137, 3209, 3269, 3329, 3389]; pn = [15, 15, 22, 15, 15, 15, 15]; bo = [3017, 3077, 3137, 3209, 3269, 3329, 3389]; bl = [60, 60, 72, 60, 60, 60, 60]; nm = [167, 72]; ma0: 2 × 167; ms: 2 × 167; oa0: 52; oc: 52 × 22; eps0: 2 × 52 × 52; Ph0: 2 × 167 × 6 × 22 × 22; Y0: 2 × 167 × 52 × 52; X0: 2 × 167 × 52 × 22; fit: 52 × 7 × 72; FP: 174 × 2121; UK: 38 × 4345; YY: 316 × 896; ZZ: 316 × 316; ha0: 226; hx: 226 × 3; hC: 33 × 226; par = [-0.28624778137434315, 0.25624678137434315, 0.325, 2e-08]; cn: 5959; cm: 5959; co: 5959; cl0: 1065492; clo: 5959 × 3; chi: 5959 × 3; cell: 1271530; size = [896, 2121, 3449, 2542, 191, 164, 300, 7705, 19, 3, 6, 52, 174, 38, 22, 167, 226, 31997, 1271530, 5959].

The calls to `show` printed:

```text
[0.1095766021350194906800806 +/- 1.07e-18]
[472.4759211888598840974573 +/- 5.02e-23]
[-785.0916655915104321753377 +/- 1.07e-18]
[-744.2655164950478205875761 +/- 8.54e-14]
```

## Proof

Comments that start with `-->` or `/->` are Lean's own output: what is new in the first goal and its hypotheses before the next tactic, apart from very long entries. In them, … is a subterm that hasn't changed since that goal or hypothesis was last shown.

```lean
-- Left out here: 17 repetitive declarations (f0, f1, f2, …, f16).
theorem Facts.f17 (h : Facts) : ((-(785.095 : ℝ)) ≤ (Numerics.«Elow»)) := h.2.2.2.2.2.2.2.2.2.2.2.2.2.2.2.2.2.1
theorem Facts.f18 (h : Facts) : (∀ «k» : ℕ, «k» < (34 : ℕ) → (∀ «a» : ℕ, «a» < (33 : ℕ) → ((0 : ℝ) < (Numerics.«GN» «k» «a»)))) := h.2.2.2.2.2.2.2.2.2.2.2.2.2.2.2.2.2.2.1
theorem Facts.f19 (h : Facts) : ((Numerics.«Eup») < (-(744.264 : ℝ))) := h.2.2.2.2.2.2.2.2.2.2.2.2.2.2.2.2.2.2.2.1
theorem Facts.f20 (h : Facts) : (∀ «c» : ℕ, «c» < Numerics.«NC» → ((∀ «k» : ℕ, «k» < (Numerics.«cn» «c») → (((Numerics.«cl» «c» «k») < Numerics.«NS») ∧ (∀ «l» : ℕ, «l» < «k» → ((Numerics.«cl» «c» «l») < (Numerics.«cl» «c» «k»))))) ∧ (∀ «j» : ℕ, «j» < Numerics.«NS» → (((0 : ℕ) < (∑ «x» ∈ Finset.range (3 : ℕ), (if (((Numerics.«chi» «c» «x») ≤ (Numerics.«blo» (Numerics.«cm» «c») «j» «x»)) ∨ ((Numerics.«bhi» (Numerics.«cm» «c») «j» «x») ≤ (Numerics.«clo» «c» «x»))) then (1 : ℕ) else (0 : ℕ)))) ∨ ((0 : ℕ) < (∑ «k» ∈ Finset.range (Numerics.«cn» «c»), (if ((Numerics.«cl» «c» «k») = «j») then (1 : ℕ) else (0 : ℕ)))))))) := h.2.2.2.2.2.2.2.2.2.2.2.2.2.2.2.2.2.2.2.2.1
section
open MeasureTheory Real Finset Function Filter Topology
noncomputable section
section
variable {X Y ι : Type} [MeasurableSpace X] [MeasurableSpace Y] {μ : Measure X} {ν : Measure Y} {f g h : X → ℝ}
@[fun_prop] structure L2 (μ : Measure X) (f : X → ℝ) : Prop where
  m : Measurable f
  l : MemLp f 2 μ
def ip (μ : Measure X) (f g : X → ℝ) := ∫ x, f x * g x ∂μ
@[fun_prop] lemma L2.add (a : L2 μ f) (b : L2 μ g) : L2 μ fun x => f x + g x := ⟨a.m.add b.m, a.l.add b.l⟩
@[fun_prop] lemma L2.sub (a : L2 μ f) (b : L2 μ g) : L2 μ fun x => f x - g x := ⟨a.m.sub b.m, a.l.sub b.l⟩
@[fun_prop] lemma L2.cm (a : L2 μ f) (c : ℝ) : L2 μ fun x => c * f x := ⟨a.m.const_mul c, a.l.const_mul c⟩
lemma L2.sum {s : Finset ι} {f : ι → X → ℝ} (a : ∀ i ∈ s, L2 μ (f i)) : L2 μ fun x => ∑ i ∈ s, f i x :=
  ⟨Finset.measurable_sum _ fun i h => (a i h).m, memLp_finset_sum _ fun i h => (a i h).l⟩
@[fun_prop] lemma L2.sum' {s : Finset ι} {f : ι → X → ℝ} (a : ∀ i, L2 μ (fun x => f i x)) : L2 μ fun x => ∑ i ∈ s, f i x := .sum fun i _ => a i
lemma L2.int (a : L2 μ f) (b : L2 μ g) : Integrable (fun x => f x * g x) μ := a.l.integrable_mul b.l
lemma L2.of (m : Measurable f) (i : Integrable (fun x => f x * f x) μ) : L2 μ f :=
  ⟨m, (memLp_two_iff_integrable_sq m.aestronglyMeasurable).2 (by simpa [sq] using i)⟩
def Bd (f : X → ℝ) := Measurable f ∧ ∃ C, ∀ x, |f x| ≤ C
lemma Bd.c (c : ℝ) : Bd fun _ : X => c := ⟨measurable_const, _, fun _ => le_rfl⟩
lemma Bd.add : Bd f → Bd g → Bd fun x => f x + g x := fun ⟨a,_,b⟩ ⟨c,_,d⟩ => ⟨a.add c, _, fun x => (abs_add_le _ _).trans (add_le_add (b x) (d x))⟩
lemma Bd.mul : Bd f → Bd g → Bd fun x => f x * g x := …  -- left out, as it's much like another proof
lemma Bd.sub (a : Bd f) (b : Bd g) : Bd fun x => f x - g x := by simpa [sub_eq_add_neg] using a.add ((Bd.c (-1)).mul b)
lemma Bd.comp {e : Y → X} : Bd f → Measurable e → Bd fun y => f (e y) := fun ⟨a,_,b⟩ m => ⟨a.comp m, _, fun _ => b _⟩
lemma Bd.sum {s : Finset ι} {f : ι → X → ℝ} (a : ∀ i ∈ s, Bd (f i)) : Bd fun x => ∑ i ∈ s, f i x := by
  rw [← Finset.sum_fn]; exact Finset.sum_induction _ Bd (fun _ _ => Bd.add) (.c 0) a
lemma Bd.l2 : Bd f → L2 μ g → L2 μ fun x => f x * g x := fun ⟨a,C,b⟩ c =>
  ⟨a.mul c.m, c.l.of_le_mul (c := C) (a.mul c.m).aestronglyMeasurable (.of_forall fun x => by rw [norm_mul]; gcongr; /-> ⊢ ‖f x‖ ≤ C -/ exact b x)⟩
lemma Bd.im : Bd f → Integrable g μ → Integrable (fun x => f x * g x) μ := fun ⟨a,_,b⟩ c => c.bdd_mul a.aestronglyMeasurable (.of_forall b)
lemma Bd.fin [IsFiniteMeasure μ] (a : Bd f) : L2 μ f := by simpa using a.l2 (μ := μ) ⟨measurable_const, memLp_const 1⟩
lemma ip_comm (f g : X → ℝ) : ip μ f g = ip μ g f := by simp [ip, mul_comm]
lemma ip_nn (μ : Measure X) (f : X → ℝ) : 0 ≤ ip μ f f := integral_nonneg fun _ => mul_self_nonneg _
lemma ip_cm (c : ℝ) : ip μ (fun x => c * f x) g = c * ip μ f g := by simp [ip, mul_assoc, integral_const_mul]
lemma ip_cm' (c : ℝ) : ip μ g (fun x => c * f x) = c * ip μ g f := by simp only [ip_comm g, ip_cm]
lemma ip_add (a : L2 μ f) (b : L2 μ g) (c : L2 μ h) : ip μ (fun x => f x + g x) h = ip μ f h + ip μ g h := by
  simp only [ip, add_mul]; exact integral_add (a.int c) (b.int c)
lemma ip_sub (a : L2 μ f) (b : L2 μ g) (c : L2 μ h) : ip μ (fun x => f x - g x) h = ip μ f h - ip μ g h := by
  simp only [ip, sub_mul]; exact integral_sub (a.int c) (b.int c)
lemma ip_add' (a : L2 μ f) (b : L2 μ g) (c : L2 μ h) : ip μ h (fun x => f x + g x) = ip μ h f + ip μ h g := by simp only [ip_comm h, ip_add a b c]
lemma ip_sub' (a : L2 μ f) (b : L2 μ g) (c : L2 μ h) : ip μ h (fun x => f x - g x) = ip μ h f - ip μ h g := by simp only [ip_comm h, ip_sub a b c]
lemma ip_sum {s : Finset ι} {f : ι → X → ℝ} (a : ∀ i ∈ s, L2 μ (f i)) (c : L2 μ h) : ip μ (fun x => ∑ i ∈ s, f i x) h = ∑ i ∈ s, ip μ (f i) h := by
  simp only [ip, sum_mul]; /-> ⊢ ∫ (x : X), ∑ i ∈ s, f i x * h x ∂μ = ∑ i ∈ s, ∫ (x : X), f i x * h x ∂μ -/ exact integral_finset_sum _ fun i h => (a i h).int c
lemma ip_sum' {s : Finset ι} {f : ι → X → ℝ} (a : ∀ i ∈ s, L2 μ (f i)) (c : L2 μ h) : ip μ h (fun x => ∑ i ∈ s, f i x) = ∑ i ∈ s, ip μ h (f i) := by
  simp only [ip_comm h, ip_sum a c]
def lc {X : Type} (s : Finset ι) (c : ι → ℝ) (f : ι → X → ℝ) (x : X) := ∑ i ∈ s, c i * f i x
lemma L2.lc {s : Finset ι} {c} {f : ι → X → ℝ} (a : ∀ i, L2 μ (f i)) : L2 μ (lc s c f) := .sum fun i _ => (a i).cm _
lemma ip_lc {s : Finset ι} {c} {f : ι → X → ℝ} (a : ∀ i, L2 μ (f i)) (b : L2 μ h) : ip μ (lc s c f) h = ∑ i ∈ s, c i * ip μ (f i) h := by
  unfold lc; rw [ip_sum (fun i _ => (a i).cm _) b]; /-> ⊢ ∑ i ∈ s, ip μ (fun x => c i * f i x) h = ∑ i ∈ s, c i * ip μ (f i) h -/ simp only [ip_cm]
lemma ip_lc' {s : Finset ι} {c} {f : ι → X → ℝ} (a : ∀ i, L2 μ (f i)) (b : L2 μ h) : ip μ h (lc s c f) = ∑ i ∈ s, c i * ip μ h (f i) := by
  simp only [ip_comm h, ip_lc a b]
lemma ip_ll {κ : Type} {s : Finset ι} {t : Finset κ} {c d} {f : ι → X → ℝ} {g : κ → X → ℝ} (a : ∀ i, L2 μ (f i)) (b : ∀ i, L2 μ (g i)) :
    ip μ (lc s c f) (lc t d g) = ∑ i ∈ s, c i * ∑ j ∈ t, d j * ip μ (f i) (g j) := by
  simp only [ip_lc a (.lc b), ip_lc' b (a _)]
lemma ip_ss (a : L2 μ f) (b : L2 μ g) : ip μ (fun x => f x - g x) (fun x => f x - g x) = ip μ f f - 2 * ip μ g f + ip μ g g := by
  rw [ip_sub a b (a.sub b), ip_sub' a b a, ip_sub' a b b, ip_comm f g]; /-> ⊢ ip μ f f - ip μ g f - (ip μ g f - ip μ g g) = ip μ f f - 2 * ip μ g f + ip μ g g -/ ring
lemma ip_am (a : L2 μ f) (b : L2 μ g) : 2 * ip μ g f ≤ ip μ f f + ip μ g g := by
  linarith [ip_ss a b, ip_nn μ fun x => f x - g x]
lemma ip_cs (a : L2 μ f) (b : L2 μ g) : ip μ f g * ip μ f g ≤ ip μ f f * ip μ g g := by
  have := discrim_le_zero (a := ip μ f f) (b := -2 * ip μ f g) (c := ip μ g g) fun t => by
    --> t : ℝ  ⊢ 0 ≤ ip μ f f * (t * t) + -2 * ip μ f g * t + ip μ g g
    have := ip_am b (a.cm t); simp only [ip_cm, ip_cm'] at this; /-> this : 2 * (t * ip μ f g) ≤ ip μ g g + t * (t * ip μ f f) -/ linarith
  --> this : discrim (ip μ f f) (-2 * ip μ f g) (ip μ g g) ≤ 0
  unfold discrim at this; /-> this : (-2 * ip μ f g) ^ 2 - 4 * ip μ f f * ip μ g g ≤ 0 -/ linarith
lemma L2.mp {e : Y → X} (a : L2 μ f) (m : MeasurePreserving e ν μ) : L2 ν fun y => f (e y) := ⟨a.m.comp m.measurable, a.l.comp_measurePreserving m⟩
lemma int_mp {e : Y → X} (m : MeasurePreserving e ν μ) (a : AEStronglyMeasurable f μ) : ∫ y, f (e y) ∂ν = ∫ x, f x ∂μ := by
  rw [← m.map_eq] at a ⊢; /-> a : AEStronglyMeasurable f (Measure.map e ν)  ⊢ ∫ (y : Y), f (e y) ∂ν = ∫ (x : X), f x ∂Measure.map e ν -/ exact (integral_map m.aemeasurable a).symm
lemma ip_mp {e : Y → X} (m : MeasurePreserving e ν μ) (a : L2 μ f) (b : L2 μ g) : ip ν (fun y => f (e y)) (fun y => g (e y)) = ip μ f g := int_mp m (a.int b).1
variable [SFinite μ] [SFinite ν] {u v : Y → ℝ} {F : X × Y → ℝ}
def tp (f : X → ℝ) (u : Y → ℝ) (p : X × Y) := f p.1 * u p.2
lemma L2.tp (a : L2 μ f) (b : L2 ν u) : L2 (μ.prod ν) (tp f u) :=
  .of ((a.m.comp measurable_fst).mul (b.m.comp measurable_snd)) (((a.int a).mul_prod (b.int b)).congr (.of_forall fun p => by simp only [_root_.tp]; /-> ⊢ f p.1 * f p.1 * (u p.2 * u p.2) = f p.1 * u p.2 * (f p.1 * u p.2) -/ ring))
lemma ip_tp : ip (μ.prod ν) (tp f u) (tp g v) = ip μ f g * ip ν u v := by
  unfold ip tp; rw [← integral_prod_mul]; congr 1; ext; ring
def ct (ν : Measure Y) (F : X × Y → ℝ) (u : Y → ℝ) (x : X) := ip ν (fun y => F (x,y)) u
lemma L2.ae (a : L2 (μ.prod ν) F) : ∀ᵐ x ∂μ, L2 ν fun y => F (x,y) :=
  (a.int a).prod_right_ae.mono fun _ h => .of (a.m.comp measurable_prodMk_left) h
lemma L2.ct (a : L2 (μ.prod ν) F) (b : L2 ν u) : L2 μ (ct ν F u) := by
  have m : Measurable (_root_.ct ν F u) := ((a.m.mul (b.m.comp measurable_snd)).stronglyMeasurable.integral_prod_right' (ν := ν)).measurable
  refine .of m (((a.int a).integral_prod_left.mul_const (ip ν u u)).mono' (m.mul m).aestronglyMeasurable (a.ae.mono fun x h => ?_))
  --> x : X;  h : L2 ν fun y => F (x, y)
  --> ⊢ ‖_root_.ct ν F u x * _root_.ct ν F u x‖ ≤ (∫ (y : Y), F (x, y) * F (x, y) ∂ν) * ip ν u u
  rw [norm_of_nonneg (mul_self_nonneg _)]; /-> ⊢ _root_.ct ν F u x * _root_.ct ν F u x ≤ (∫ (y : Y), F (x, y) * F (x, y) ∂ν) * ip ν u u -/ exact ip_cs h b
lemma ip_ct (a : L2 (μ.prod ν) F) (c : L2 μ f) (b : L2 ν u) : ip (μ.prod ν) F (tp f u) = ip μ (ct ν F u) f := by
  unfold ct ip; rw [integral_prod _ (a.int (c.tp b))]; congr 1; ext x; rw [← integral_mul_const]; congr 1; ext; simp only [tp]; /-> x : X;  x✝ : Y  ⊢ F (x, x✝) * (f x * u x✝) = F (x, x✝) * u x✝ * f x -/ ring
lemma ip_ct' (a : L2 (μ.prod ν) F) (c : L2 μ f) (b : L2 ν u) : ip μ (ct ν F u) f = ip ν (fun y => ip μ (fun x => F (x,y)) f) u := by
  rw [← ip_ct a c b]; unfold ip; rw [integral_prod_symm _ (a.int (c.tp b))]; congr 1; ext x; rw [← integral_mul_const]; congr 1; ext; simp only [tp]; /-> x : Y;  x✝ : X  ⊢ F (x✝, x) * (f x✝ * u x) = F (x✝, x) * f x✝ * u x -/ ring
def HI (μ : Measure X) (f : X → ℝ) (r : ℝ) := Integrable f μ ∧ ∫ x, f x ∂μ = r
end
section
variable {X ι : Type} [MeasurableSpace X] {μ : Measure X} {f g : X → ℝ} {r s : ℝ}
lemma HI.add (a : HI μ f r) (b : HI μ g s) : HI μ (fun x => f x + g x) (r+s) := ⟨a.1.add b.1, by rw [integral_add a.1 b.1, a.2, b.2]⟩
lemma HI.sub (a : HI μ f r) (b : HI μ g s) : HI μ (fun x => f x - g x) (r-s) := ⟨a.1.sub b.1, by rw [integral_sub a.1 b.1, a.2, b.2]⟩
lemma HI.cm (a : HI μ f r) (c : ℝ) : HI μ (fun x => c * f x) (c*r) := ⟨a.1.const_mul c, by rw [integral_const_mul, a.2]⟩
lemma HI.sum (t : Finset ι) {f : ι → X → ℝ} {r : ι → ℝ} (a : ∀ i ∈ t, HI μ (f i) (r i)) : HI μ (fun x => ∑ i ∈ t, f i x) (∑ i ∈ t, r i) :=
  ⟨integrable_finset_sum _ fun i h => (a i h).1, by rw [integral_finset_sum _ fun i h => (a i h).1]; exact sum_congr rfl fun i h => (a i h).2⟩
lemma HI.cg (a : HI μ f r) (h : ∀ x, g x = f x) (e : s = r) : HI μ g s := by rwa [funext h, e]
lemma HI.le (a : HI μ f r) (b : HI μ g s) (h : ∀ x, f x ≤ g x) : r ≤ s := by rw [← a.2, ← b.2]; exact integral_mono a.1 b.1 h
lemma HI.of (a : Integrable f μ) : HI μ f (∫ x, f x ∂μ) := ⟨a, rfl⟩
lemma L2.hi (a : L2 μ f) (b : L2 μ g) : HI μ (fun x => f x * g x) (ip μ f g) := ⟨a.int b, rfl⟩
end
notation "vol" => MeasureTheory.MeasureSpace.volume
macro "sc " i:ident h:ident : tactic => `(tactic| refine Finset.sum_congr rfl fun $i $h => ?_)
macro "sc" : tactic => `(tactic| refine Finset.sum_congr rfl fun _ _ => ?_)
macro "fs" : tactic => `(tactic| (field_simp <;> ring))

def mo : ℕ → ℝ → ℝ → ℝ
  | 0, _, _ => 1
  | 1, u, _ => u
  | n+2, u, s => u * mo (n+1) u s + (n+1) * s * mo n u s
def OS (k : ℕ) : ℕ → ℝ → ℝ → ℝ → ℝ
  | 0, u, _, s => mo k u s
  | l+1, u, d, s => OS (k+1) l u d s + d * OS k l u d s
lemma int_pg {p : ℝ} (hp : 0 < p) (P A : ℝ) (n : ℕ) : Integrable fun x : ℝ => (x-A)^n * exp (-p*(x-P)^2) := by
  have this (m : ℕ) : Integrable fun x : ℝ => (x-P)^m * exp (-p*(x-P)^2) := by
    simpa using (integrable_rpow_mul_exp_neg_mul_sq hp (s := m) (by linarith [m.cast_nonneg (α := ℝ)])).comp_sub_right P
  refine (integrable_finset_sum (range (n+1)) fun m _ => (this m).const_mul ((P-A)^(n-m) * n.choose m)).congr (.of_forall fun x => ?_)
  --> x : ℝ
  --> ⊢ (fun a => ∑ i ∈ range (n + 1), (P - A) ^ (n - i) * ↑(n.choose i) * ((a - P) ^ i * rexp (-p * (a - P) ^ 2))) x = … x
  simp only; rw [show x-A = (x-P)+(P-A) by ring, add_pow, sum_mul]; sc; /-> x✝ : x✝¹ ∈ range (n + 1)  ⊢ (P - A) ^ (n - x✝¹) * ↑(n.choose x✝¹) * ((x - P) ^ x✝¹ * rexp (-p * (x - P) ^ 2)) = (x - P) ^ x✝¹ * (P - A) ^ (n - x✝¹) * ↑(n.choose x✝¹) * rexp (-p * (x - P) ^ 2) -/ ring
lemma d_pg (p P A x : ℝ) (n : ℕ) : HasDerivAt (fun x : ℝ => (x-A)^n * exp (-p*(x-P)^2)) ((n*(x-A)^(n-1) - 2*p*(x-P)*(x-A)^n) * exp (-p*(x-P)^2)) x := by
  refine ((((hasDerivAt_id' x).sub_const A).fun_pow n).fun_mul ((((hasDerivAt_id' x).sub_const P).fun_pow 2).const_mul (-p)).exp).congr_deriv ?_
  --> ⊢ ↑n * (x - A) ^ (n - 1) * 1 * rexp (-p * (x - P) ^ 2) + (x - A) ^ n * (rexp (-p * (x - P) ^ 2) * (-p * (↑2 * (x - P) ^ (2 - 1) * 1))) = … * rexp (-p * (x - P) ^ 2)
  norm_num; /-> ⊢ ↑n * (x - A) ^ (n - 1) * rexp (-(p * (x - P) ^ 2)) + -((x - A) ^ n * (rexp (-(p * (x - P) ^ 2)) * (p * (2 * (x - P))))) = … * rexp (-(p * (x - P) ^ 2)) -/ ring
lemma hi_mo {p : ℝ} (hp : 0 < p) (P A : ℝ) (n : ℕ) : HI vol (fun x : ℝ => (x-A)^n * exp (-p*(x-P)^2)) (√(π/p) * mo n (P-A) (1/p/2)) := by
  have st (n : ℕ) (r s) (a : HI vol (fun x : ℝ => (x-A)^n * exp (-p*(x-P)^2)) r) (b : HI vol (fun x : ℝ => (x-A)^(n-1) * exp (-p*(x-P)^2)) s) :
      HI vol (fun x : ℝ => (x-A)^(n+1) * exp (-p*(x-P)^2)) ((P-A)*r + n*(1/p/2)*s) := by
    have c := ((b.cm n).add (a.cm (2*p*(P-A)))).sub ((HI.of (int_pg hp P A (n+1))).cm (2*p))
    --> c : HI vol (fun x => ↑n * ((x - A) ^ (n - 1) * rexp (-p * (x - P) ^ 2)) + 2 * p * (P - A) * ((x - A) ^ n * rexp (-p * (x - P) ^ 2)) - 2 * p * ((x - A) ^ (n + 1) * rexp (-p * (x - P) ^ 2))) (↑n * s + 2 * p * (P - A) * r - 2 * p * ∫ (x : ℝ), (x - A) ^ (n + 1) * rexp (-p * (x - P) ^ 2))
    have := integral_eq_zero_of_hasDerivAt_of_integrable (fun x => (d_pg p P A x n).congr_deriv (by ring)) c.1 a.1
    --> this : ∫ (x : ℝ), ↑n * ((x - A) ^ (n - 1) * rexp (-p * (x - P) ^ 2)) + 2 * p * (P - A) * ((x - A) ^ n * rexp (-p * (x - P) ^ 2)) - 2 * p * ((x - A) ^ (n + 1) * rexp (-p * (x - P) ^ 2)) = 0
    rw [c.2] at this
    --> this : ↑n * s + 2 * p * (P - A) * r - 2 * p * ∫ (x : ℝ), (x - A) ^ (n + 1) * rexp (-p * (x - P) ^ 2) = 0
    refine ⟨int_pg hp _ _ _, ?_⟩
    --> ⊢ ∫ (x : ℝ), (fun x => (x - A) ^ (n + 1) * rexp (-p * (x - P) ^ 2)) x = (P - A) * r + ↑n * (1 / p / 2) * s
    generalize (∫ x : ℝ, (x-A)^(n+1) * exp (-p*(x-P)^2)) = z at *
    --> z : ℝ;  c : HI vol … (↑n * s + 2 * p * (P - A) * r - 2 * p * z)
    --> this : ↑n * s + 2 * p * (P - A) * r - 2 * p * z = 0  ⊢ z = (P - A) * r + ↑n * (1 / p / 2) * s
    field_simp; /-> ⊢ z * p * 2 = (P - A) * r * p * 2 + ↑n * s -/ linarith
  have h0 : HI vol (fun x : ℝ => (x-A)^0 * exp (-p*(x-P)^2)) (√(π/p)) := ⟨int_pg hp _ _ _, by
    --> ⊢ ∫ (x : ℝ), (fun x => (x - A) ^ 0 * rexp (-p * (x - P) ^ 2)) x = √(π / p)
    simp only [pow_zero, one_mul]; /-> ⊢ ∫ (x : ℝ), rexp (-p * (x - P) ^ 2) = √(π / p) -/ rw [integral_sub_right_eq_self (fun x => exp (-p*x^2)), integral_gaussian]⟩
  induction n using Nat.twoStepInduction with
  --> ⊢ HI vol (fun x => (x - A) ^ 0 * rexp (-p * (x - P) ^ 2)) (√(π / p) * mo 0 (P - A) (1 / p / 2))
  | zero => simpa [mo] using h0
  --> ⊢ HI vol (fun x => (x - A) ^ 1 * rexp (-p * (x - P) ^ 2)) (√(π / p) * mo 1 (P - A) (1 / p / 2))
  | one => exact (st 0 _ _ h0 h0).cg (fun _ => rfl) (by simp [mo, mul_comm])
  --> a : HI vol (fun x => (x - A) ^ n * rexp (-p * (x - P) ^ 2)) (√(π / p) * mo n (P - A) (1 / p / 2))
  --> b : HI vol (fun x => (x - A) ^ (n + 1) * rexp (-p * (x - P) ^ 2)) (√(π / p) * mo (n + 1) (P - A) (1 / p / 2))
  --> ⊢ HI vol (fun x => (x - A) ^ (n + 2) * rexp (-p * (x - P) ^ 2)) (√(π / p) * mo (n + 2) (P - A) (1 / p / 2))
  | more n a b => exact (st (n+1) _ _ b a).cg (fun _ => rfl) (by simp only [mo]; push_cast; /-> ⊢ √(π / p) * ((P - A) * mo (n + 1) (P - A) (1 / p / 2) + (↑n + 1) * (1 / p / 2) * mo n (P - A) (1 / p / 2)) = (P - A) * (√(π / p) * mo (n + 1) (P - A) (1 / p / 2)) + (↑n + 1) * (1 / p / 2) * (√(π / p) * mo n (P - A) (1 / p / 2)) -/ ring)
lemma hi_os {p : ℝ} (hp : 0 < p) (P A B : ℝ) (k l : ℕ) : HI vol (fun x : ℝ => (x-A)^k * (x-B)^l * exp (-p*(x-P)^2)) (√(π/p) * OS k l (P-A) (A-B) (1/p/2)) := by
  induction l generalizing k with
  --> ⊢ HI vol (fun x => (x - A) ^ k * (x - B) ^ 0 * rexp (-p * (x - P) ^ 2)) (√(π / p) * OS k 0 (P - A) (A - B) (1 / p / 2))
  | zero => simpa [OS] using hi_mo hp P A k
  --> h : ∀ (k : ℕ), HI vol (fun x => (x - A) ^ k * (x - B) ^ l * rexp (-p * (x - P) ^ 2)) (√(π / p) * OS k l (P - A) (A - B) (1 / p / 2))
  --> ⊢ HI vol (fun x => (x - A) ^ k * (x - B) ^ (l + 1) * rexp (-p * (x - P) ^ 2)) (√(π / p) * OS k (l + 1) (P - A) (A - B) (1 / p / 2))
  | succ l h => exact ((h (k+1)).add ((h k).cm (A-B))).cg (fun _ => by ring) (by simp only [OS]; /-> ⊢ √(π / p) * (OS (k + 1) l (P - A) (A - B) (1 / p / 2) + (A - B) * OS k l (P - A) (A - B) (1 / p / 2)) = √(π / p) * OS (k + 1) l (P - A) (A - B) (1 / p / 2) + (A - B) * (√(π / p) * OS k l (P - A) (A - B) (1 / p / 2)) -/ ring)
def g1 (k : ℕ) (a A x : ℝ) := (x-A)^k * exp (-a*(x-A)^2)
lemma hi_g1 {a b c : ℝ} (h : 0 < a+b+c) (A B C : ℝ) (k l : ℕ) : HI vol (fun x => g1 k a A x * g1 l b B x * exp (-c*(x-C)^2))
    (√(π/(a+b+c)) * exp (-(a*b*(A-B)^2+a*c*(A-C)^2+b*c*(B-C)^2)/(a+b+c)) * OS k l ((b*(B-A)+c*(C-A))/(a+b+c)) (A-B) (1/(a+b+c)/2)) := by
  refine ((hi_os h ((b*(B-A)+c*(C-A))/(a+b+c)+A) A B k l).cm (exp (-(a*b*(A-B)^2+a*c*(A-C)^2+b*c*(B-C)^2)/(a+b+c)))).cg (fun x => ?_) (by rw [add_sub_cancel_right]; /-> ⊢ … * … = rexp (-(a * b * (A - B) ^ 2 + a * c * (A - C) ^ 2 + b * c * (B - C) ^ 2) / (a + b + c)) * (√(π / (a + b + c)) * OS k l ((b * (B - A) + c * (C - A)) / (a + b + c)) (A - B) (1 / (a + b + c) / 2)) -/ ring)
  --> x : ℝ
  --> ⊢ … = … * ((x - A) ^ k * (x - B) ^ l * rexp (-(a + b + c) * (x - ((b * (B - A) + c * (C - A)) / (a + b + c) + A)) ^ 2))
  trans (x-A)^k*(x-B)^l*(exp (-a*(x-A)^2) * exp (-b*(x-B)^2) * exp (-c*(x-C)^2))
  --> ⊢ … = (x - A) ^ k * (x - B) ^ l * (rexp (-a * (x - A) ^ 2) * rexp (-b * (x - B) ^ 2) * rexp (-c * (x - C) ^ 2))
  · unfold g1; /-> ⊢ (x - A) ^ k * rexp (-a * (x - A) ^ 2) * ((x - B) ^ l * rexp (-b * (x - B) ^ 2)) * rexp (-c * (x - C) ^ 2) = … -/ ring
  --> ⊢ (x - A) ^ k * (x - B) ^ l * (rexp (-a * (x - A) ^ 2) * rexp (-b * (x - B) ^ 2) * rexp (-c * (x - C) ^ 2)) = …
  rw [mul_left_comm (exp _)]; simp only [← exp_add]; congr 2; /-> ⊢ -a * (x - A) ^ 2 + -b * (x - B) ^ 2 + -c * (x - C) ^ 2 = … / (a + b + c) + -(a + b + c) * … -/ fs
def ds (x y : Space) : ℝ := ∑ i, (x i - y i)^2
lemma ds_eq (x y : Space) : ds x y = ‖x-y‖^2 := by simp [ds, EuclideanSpace.norm_sq_eq]
lemma ds_nn (x y : Space) : 0 ≤ ds x y := by rw [ds_eq]; positivity
lemma ds_comm (x y : Space) : ds x y = ds y x := by simp only [ds_eq, norm_sub_rev]
@[simp] lemma ds_self (x : Space) : ds x x = 0 := by simp [ds]
def Ex (a : ℝ) (A x : Space) := exp (-a * ds x A)
def G (a : ℝ) (A : Space) (k : Fin 3 → ℕ) (x : Space) := ∏ i, g1 (k i) a (A i) (x i)
lemma Ex_pr (a A x) : Ex a A x = ∏ i, exp (-a*(x i-A i)^2) := by simp only [Ex, ds, mul_sum, exp_sum]
lemma G_eq (a A k x) : G a A k x = (∏ i, (x i-A i)^k i) * Ex a A x := by simp only [G, g1, Ex_pr, prod_mul_distrib]
lemma G0 (a A) : G a A 0 = Ex a A := by ext; /-> ⊢ G a A 0 x✝ = Ex a A x✝ -/ simp [G_eq]
@[simp] lemma Ex0 (A x) : Ex 0 A x = 1 := by simp [Ex]
lemma Ex_pos (a A x) : 0 < Ex a A x := exp_pos _
lemma Ex_le {a} (h : 0 ≤ a) (A x) : Ex a A x ≤ 1 := exp_le_one_iff.2 (by nlinarith [ds_nn x A])
lemma hi_pr {f : Fin 3 → ℝ → ℝ} {r : Fin 3 → ℝ} (h : ∀ i, HI vol (f i) (r i)) : HI vol (fun x : Space => ∏ i, f i (x i)) (∏ i, r i) := by
  have m := PiLp.volume_preserving_ofLp (Fin 3)
  have i : Integrable (fun x : Fin 3 → ℝ => ∏ i, f i (x i)) := Integrable.fintype_prod fun i => (h i).1
  refine ⟨m.integrable_comp_of_integrable i, (int_mp m i.1).trans ?_⟩
  rw [integral_fintype_prod_volume_eq_prod]; simp only [(h _).2]
def I3 (a : ℝ) (A : Space) (k : Fin 3 → ℕ) (b : ℝ) (B : Space) (l : Fin 3 → ℕ) (c : ℝ) (C : Space) :=
  √(π/(a+b+c))^3 * exp (-(a*b*ds A B+a*c*ds A C+b*c*ds B C)/(a+b+c)) * ∏ i, OS (k i) (l i) ((b*(B i-A i)+c*(C i-A i))/(a+b+c)) (A i-B i) (1/(a+b+c)/2)
lemma hi_G {a b c : ℝ} (h : 0 < a+b+c) (A B C k l) : HI vol (fun x => G a A k x * G b B l x * Ex c C x) (I3 a A k b B l c C) := by
  refine (hi_pr fun i => hi_g1 h (A i) (B i) (C i) (k i) (l i)).cg (fun x => by simp only [G, Ex_pr, prod_mul_distrib]) ?_
  --> ⊢ I3 a A k b B l c C = ∏ i, √(π / (a + b + c)) * rexp (-(a * b * (A.ofLp i - B.ofLp i) ^ 2 + a * c * (A.ofLp i - C.ofLp i) ^ 2 + b * c * (B.ofLp i - C.ofLp i) ^ 2) / (a + b + c)) * OS (k i) (l i) ((b * (B.ofLp i - A.ofLp i) + c * (C.ofLp i - A.ofLp i)) / (a + b + c)) (A.ofLp i - B.ofLp i) (1 / (a + b + c) / 2)
  simp only [I3, prod_mul_distrib, ← exp_sum, prod_const, card_univ, Fintype.card_fin]; congr 3; simp only [ds, Fin.sum_univ_three]; ring
lemma G_cd {n} (a A k) : ContDiff ℝ n (G a A k) := by unfold G g1; simp only [Fin.prod_univ_three]; /-> ⊢ ContDiff ℝ n fun x => (x.ofLp 0 - A.ofLp 0) ^ k 0 * rexp (-a * (x.ofLp 0 - A.ofLp 0) ^ 2) * ((x.ofLp 1 - A.ofLp 1) ^ k 1 * rexp (-a * (x.ofLp 1 - A.ofLp 1) ^ 2)) * ((x.ofLp 2 - A.ofLp 2) ^ k 2 * rexp (-a * (x.ofLp 2 - A.ofLp 2) ^ 2)) -/ fun_prop
lemma G_c (a A k) : Continuous (G a A k) := (G_cd (n := 1) a A k).continuous
lemma G_l2 {a} (h : 0 < a) (A k) : L2 vol (G a A k) := .of (G_c _ _ _).measurable (by simpa using (hi_G (a := a) (b := a) (c := 0) (by positivity) A A A k k).1)
lemma ip_G {a b} (h : 0 < a) (h' : 0 < b) (A B k l) : ip vol (G a A k) (G b B l) = I3 a A k b B l 0 0 := by
  simpa [ip] using (hi_G (a := a) (b := b) (c := 0) (by positivity) A B 0 k l).2
lemma Ex_bd {a} (h : 0 ≤ a) (A) : Bd (Ex a A) := ⟨G0 a A ▸ (G_c _ _ _).measurable, 1, fun x => by rw [abs_of_pos (Ex_pos _ _ _)]; /-> ⊢ Ex a A x ≤ 1 -/ exact Ex_le h _ _⟩
lemma G_bd {a} (h : 0 < a) (A k) : Bd (G a A k) := by
  have this (k : ℕ) (A : ℝ) : Bd (g1 k a A) := by
    refine ⟨by unfold g1; fun_prop, k.factorial * exp (1/(4*a)), fun x => ?_⟩
    --> x : ℝ  ⊢ |g1 k a A x| ≤ ↑k.factorial * rexp (1 / (4 * a))
    rw [g1, abs_mul, abs_pow, abs_exp, ← sq_abs]
    --> ⊢ |x - A| ^ k * rexp (-a * |x - A| ^ 2) ≤ ↑k.factorial * rexp (1 / (4 * a))
    have := pow_div_factorial_le_exp _ (abs_nonneg (x-A)) k
    --> this : |x - A| ^ k / ↑k.factorial ≤ rexp |x - A|
    rw [div_le_iff₀' (by positivity)] at this
    --> this : |x - A| ^ k ≤ ↑k.factorial * rexp |x - A|
    grw [this]; rw [mul_assoc, ← exp_add]; gcongr; rw [le_div_iff₀ (by positivity)]; /-> ⊢ (|x - A| + -a * |x - A| ^ 2) * (4 * a) ≤ 1 -/ nlinarith [sq_nonneg (2*a*|x-A|-1)]
  have this (i) : Bd fun x : Space => g1 (k i) a (A i) (x i) := (this _ _).comp (by fun_prop)
  unfold G; simp only [Fin.prod_univ_three]; /-> ⊢ Bd fun x => g1 (k 0) a (A.ofLp 0) (x.ofLp 0) * g1 (k 1) a (A.ofLp 1) (x.ofLp 1) * g1 (k 2) a (A.ofLp 2) (x.ofLp 2) -/ exact ((this 0).mul (this 1)).mul (this 2)
abbrev ee (i : Fin 3) : Space := EuclideanSpace.single i 1
def pd (i : Fin 3) (f : Space → ℝ) (x : Space) := fderiv ℝ f x (ee i)
lemma pd_line {f : Space → ℝ} (h : Differentiable ℝ f) (i x) (t : ℝ) : HasDerivAt (fun t : ℝ => f (x + t • ee i)) (pd i f (x+t • ee i)) t := by
  have := (h _).hasFDerivAt.comp_hasDerivAt t (((hasDerivAt_id' t).smul_const (ee i)).const_add x)
  rw [one_smul] at this; exact this
lemma pd_of {f : Space → ℝ} (h : Differentiable ℝ f) {i x r} (d : HasDerivAt (fun t : ℝ => f (x + t • ee i)) r 0) : pd i f x = r := by
  simpa using (pd_line h i x 0).unique d
lemma G_df (a A k) : Differentiable ℝ (G a A k) := (G_cd (n := 1) a A k).differentiable (by simp)
lemma pd_G (a A k i) : pd i (G a A k) = fun x => k i * G a A (update k i (k i-1)) x + (-2*a) * G a A (update k i (k i+1)) x := by
  ext x
  --> x : Space
  --> ⊢ pd i (G a A k) x = ↑(k i) * G a A (update k i (k i - 1)) x + -2 * a * G a A (update k i (k i + 1)) x
  have e (n) (t : ℝ) : G a A (update k i n) (x+t • ee i) = g1 n a (A i) (x i+t) * ∏ j ∈ univ.erase i, g1 (k j) a (A j) (x j) := by
    rw [G, ← mul_prod_erase _ _ (mem_univ i)]; congr 1; /-> ⊢ g1 (update k i n i) a (A.ofLp i) ((x + t • ee i).ofLp i) = g1 n a (A.ofLp i) (x.ofLp i + t) -/ simp
    --> ⊢ ∏ x_1 ∈ univ.erase i, g1 (update k i n x_1) a (A.ofLp x_1) ((x + t • ee i).ofLp x_1) = …
    exact prod_congr rfl fun j h => by simp [ne_of_mem_erase h]
  have e0 := fun n => e n 0
  --> e0 : ∀ (n : ℕ), G a A (update k i n) (x + 0 • ee i) = g1 n a (A.ofLp i) (x.ofLp i + 0) * ∏ j ∈ univ.erase i, g1 (k j) a (A.ofLp j) (x.ofLp j)
  have e1 := e (k i)
  --> e1 : ∀ (t : ℝ), G a A (update k i (k i)) (x + t • ee i) = g1 (k i) a (A.ofLp i) (x.ofLp i + t) * ∏ j ∈ univ.erase i, g1 (k j) a (A.ofLp j) (x.ofLp j)
  simp only [zero_smul, add_zero, update_eq_self] at e0 e1
  --> e0 : ∀ (n : ℕ), G a A (update k i n) x = g1 n a (A.ofLp i) (x.ofLp i) * ∏ x_1 ∈ univ.erase i, g1 (k x_1) a (A.ofLp x_1) (x.ofLp x_1)
  --> e1 : ∀ (t : ℝ), G a A k (x + t • ee i) = … * ∏ x_1 ∈ univ.erase i, g1 (k x_1) a (A.ofLp x_1) (x.ofLp x_1)
  apply pd_of (G_df _ _ _); simp only [e0, e1]
  --> ⊢ HasDerivAt (fun t => g1 (k i) a (A.ofLp i) (x.ofLp i + t) * ∏ x_1 ∈ univ.erase i, g1 (k x_1) a (A.ofLp x_1) (x.ofLp x_1)) (↑(k i) * (g1 (k i - 1) a (A.ofLp i) (x.ofLp i) * ∏ x_1 ∈ univ.erase i, g1 (k x_1) a (A.ofLp x_1) (x.ofLp x_1)) + -2 * a * (g1 (k i + 1) a (A.ofLp i) (x.ofLp i) * ∏ x_1 ∈ univ.erase i, g1 (k x_1) a (A.ofLp x_1) (x.ofLp x_1))) 0
  refine (((d_pg a (A i) (A i) (x i+0) (k i)).comp_const_add (x i) 0).mul_const _).congr_deriv ?_
  --> ⊢ (↑(k i) * (x.ofLp i + 0 - A.ofLp i) ^ (k i - 1) - 2 * a * (x.ofLp i + 0 - A.ofLp i) * (x.ofLp i + 0 - A.ofLp i) ^ k i) * rexp (-a * (x.ofLp i + 0 - A.ofLp i) ^ 2) * … = … + …
  simp only [g1, add_zero]; ring
structure Nice (f : Space → ℝ) : Prop where
  c : ContDiff ℝ (⊤ : ℕ∞) f
  b : Bd f
  l : L2 vol f
  db : ∀ i, Bd (pd i f)
  dl : ∀ i, L2 vol (pd i f)
section
variable {f g : Space → ℝ} {ι : Type}
lemma Nice.d (a : Nice f) : Differentiable ℝ f := a.c.differentiable (by simp)
lemma pd_cont (a : ContDiff ℝ (⊤ : ℕ∞) f) (i) : Continuous (pd i f) := (a.continuous_fderiv (by simp)).clm_apply continuous_const
lemma pd_add (a : Nice f) (b : Nice g) (i) : pd i (fun x => f x + g x) = fun x => pd i f x + pd i g x := by ext x; /-> x : Space  ⊢ pd i (fun x => f x + g x) x = pd i f x + pd i g x -/ simp [pd, fderiv_fun_add (a.d x) (b.d x)]
lemma pd_sub (a : Nice f) (b : Nice g) (i) : pd i (fun x => f x - g x) = fun x => pd i f x - pd i g x := by ext x; /-> x : Space  ⊢ pd i (fun x => f x - g x) x = pd i f x - pd i g x -/ simp [pd, fderiv_fun_sub (a.d x) (b.d x)]
lemma pd_cm (a : Nice f) (c : ℝ) (i) : pd i (fun x => c * f x) = fun x => c * pd i f x := by ext x; /-> x : Space  ⊢ pd i (fun x => c * f x) x = c * pd i f x -/ simp [pd, fderiv_const_mul (a.d x)]
lemma Nice.add (a : Nice f) (b : Nice g) : Nice fun x => f x + g x :=
  ⟨a.c.add b.c, a.b.add b.b, a.l.add b.l, fun i => pd_add a b i ▸ (a.db i).add (b.db i), fun i => pd_add a b i ▸ (a.dl i).add (b.dl i)⟩
lemma Nice.cm (a : Nice f) (c : ℝ) : Nice fun x => c * f x :=
  ⟨contDiff_const.mul a.c, (Bd.c c).mul a.b, a.l.cm c, fun i => pd_cm a c i ▸ (Bd.c c).mul (a.db i), fun i => pd_cm a c i ▸ (a.dl i).cm c⟩
lemma Nice.sub (a : Nice f) (b : Nice g) : Nice fun x => f x - g x := by simpa [sub_eq_add_neg] using a.add (b.cm (-1))
lemma G_n {a} (h : 0 < a) (A k) : Nice (G a A k) := ⟨G_cd _ _ _, G_bd h _ _, G_l2 h _ _,
  fun i => by rw [pd_G]; exact ((Bd.c _).mul (G_bd h _ _)).add ((Bd.c _).mul (G_bd h _ _)), fun i => by rw [pd_G]; /-> ⊢ L2 vol fun x => ↑(k i) * G a A (update k i (k i - 1)) x + -2 * a * G a A (update k i (k i + 1)) x -/ exact ((G_l2 h _ _).cm _).add ((G_l2 h _ _).cm _)⟩
lemma Nice.lc {s : Finset ι} {c} {f : ι → Space → ℝ} (a : ∀ i, Nice (f i)) : Nice (lc s c f) := by
  unfold _root_.lc; rw [← Finset.sum_fn]; /-> ⊢ Nice (∑ c_1 ∈ s, fun x => c c_1 * f c_1 x) -/ exact Finset.sum_induction _ Nice (fun _ _ => Nice.add) (by simpa [Pi.zero_def] using (G_n one_pos 0 0).cm 0) fun i _ => (a i).cm _
lemma pd_lc {s : Finset ι} {c} {f : ι → Space → ℝ} (a : ∀ i, Nice (f i)) (k) : pd k (lc s c f) = lc s c fun i => pd k (f i) := by
  ext x; unfold lc pd; rw [fderiv_fun_sum fun i _ => ((a i).cm _).d x]; /-> x : Space  ⊢ (∑ i ∈ s, fderiv ℝ (fun x => c i * f i x) x) (ee k) = ∑ i ∈ s, c i * (fun i x => (fderiv ℝ (f i) x) (ee k)) i x -/ simp [fderiv_const_mul ((a _).d x)]
def kin (f g : Space → ℝ) := ∑ i, ip vol (pd i f) (pd i g)
lemma kin_nn (f) : 0 ≤ kin f f := sum_nonneg fun _ _ => ip_nn _ _
lemma kin_comm (f g) : kin f g = kin g f := sum_congr rfl fun _ _ => ip_comm _ _
lemma kin_lc {s : Finset ι} {c} {f : ι → Space → ℝ} (a : ∀ i, Nice (f i)) (b : Nice g) : kin (lc s c f) g = ∑ i ∈ s, c i * kin (f i) g := by
  simp only [kin, pd_lc a, ip_lc (fun i => (a i).dl _) (b.dl _), mul_sum]; /-> ⊢ ∑ x, ∑ i ∈ s, c i * ip vol (pd x (f i)) (pd x g) = ∑ i ∈ s, ∑ i_1, c i * ip vol (pd i_1 (f i)) (pd i_1 g) -/ exact sum_comm
lemma kin_ss (a : Nice f) (b : Nice g) : kin (fun x => f x - g x) (fun x => f x - g x) = kin f f - 2 * kin g f + kin g g := by
  simp only [kin, pd_sub a b, ip_ss (a.dl _) (b.dl _), Fin.sum_univ_three]; ring
def lco (a : ℝ) (k s : ℕ) : ℝ := if s = 0 then -4*a*a else if s = 1 then a*(4*k+2) else -(k*(k-1 : ℕ))
def LG (a : ℝ) (A : Space) (k : Fin 3 → ℕ) := lc (univ ×ˢ range 3) (fun p : Fin 3 × ℕ => lco a (k p.1) p.2) fun p => G a A (update k p.1 (k p.1+2-2*p.2))
lemma LG_l2 {a} (h : 0 < a) (A k) : L2 vol (LG a A k) := .lc fun _ => G_l2 h _ _
lemma kin_G {a} (h : 0 < a) (A k) (b : Nice g) : kin (G a A k) g = ip vol (LG a A k) g := by
  rw [LG, ip_lc (fun _ => G_l2 h _ _) b.l, sum_product, kin]; sc i _h
  --> i : Fin 3;  _h : i ∈ univ
  --> ⊢ ip vol (pd i (G a A k)) (pd i g) = ∑ y ∈ range 3, lco a (k (i, y).1) (i, y).2 * ip vol (G a A (update k (i, y).1 (k (i, y).1 + 2 - 2 * (i, y).2))) g
  have e (k) : ip vol (G a A k) (pd i g) = - ip vol (pd i (G a A k)) g :=
    have n := G_n h A k
    integral_mul_fderiv_eq_neg_fderiv_mul_of_integrable ((n.dl i).int b.l) (n.l.int (b.dl i)) (n.l.int b.l) (fun x _ => n.d x) (fun x _ => b.d x)
  have e2 (k) {u} (l : L2 vol u) : ip vol (pd i (G a A k)) u = k i * ip vol (G a A (update k i (k i-1))) u + (-2*a) * ip vol (G a A (update k i (k i+1))) u := by
    rw [pd_G, ip_add ((G_l2 h _ _).cm _) ((G_l2 h _ _).cm _) l, ip_cm, ip_cm]
  rw [e2 _ (b.dl i), e, e, e2 _ b.l, e2 _ b.l]; simp only [update_idem, update_self]
  --> ⊢ ↑(k i) * -(↑(k i - 1) * ip vol (G a A (update k i (k i - 1 - 1))) g + -2 * a * ip vol (G a A (update k i (k i - 1 + 1))) g) + -2 * a * -(↑(k i + 1) * ip vol (G a A (update k i (k i + 1 - 1))) g + -2 * a * ip vol (G a A (update k i (k i + 1 + 1))) g) = ∑ x ∈ range 3, lco a (k i) x * ip vol (G a A (update k i (k i + 2 - 2 * x))) g
  generalize k i = n
  --> n : ℕ
  --> ⊢ ↑n * -(↑(n - 1) * ip vol (G a A (update k i (n - 1 - 1))) g + -2 * a * ip vol (G a A (update k i (n - 1 + 1))) g) + -2 * a * -(↑(n + 1) * ip vol (G a A (update k i (n + 1 - 1))) g + -2 * a * ip vol (G a A (update k i (n + 1 + 1))) g) = ∑ x ∈ range 3, lco a n x * ip vol (G a A (update k i (n + 2 - 2 * x))) g
  rcases n with _|n <;> simp [sum_range_succ, lco] <;> ring
end
def nn (σ s : ℝ) := exp (-s/σ) / √(π*σ)^3
def NG (σ : ℝ) (A x : Space) := nn σ (ds x A)
lemma NG_eq (σ A) : NG σ A = fun x => (√(π*σ)^3)⁻¹ * G σ⁻¹ A 0 x := by ext; simp only [G0, NG, nn, Ex]; /-> ⊢ rexp (-ds x✝ A / σ) / √(π * σ) ^ 3 = (√(π * σ) ^ 3)⁻¹ * rexp (-σ⁻¹ * ds x✝ A) -/ ring_nf
lemma NG_n {σ} (h : 0 < σ) (A) : Nice (NG σ A) := NG_eq σ A ▸ (G_n (inv_pos.2 h) A 0).cm _
lemma Ex_NG {a} (h : 0 < a) (A) : Ex a A = fun x => √(π/a)^3 * NG (1/a) A x := by
  ext x; rw [NG_eq, mul_one_div, mul_inv_cancel_left₀ (by positivity)]; /-> x : Space  ⊢ Ex a A x = G (1 / a)⁻¹ A 0 x -/ simp [G0]
lemma ip_NG {σ τ} (h : 0 < σ) (h' : 0 < τ) (A B) : ip vol (NG σ A) (NG τ B) = nn (σ+τ) (ds A B) := by
  rw [NG_eq, NG_eq, ip_cm, ip_cm', ip_G (inv_pos.2 h) (inv_pos.2 h')]
  --> ⊢ (√(π * σ) ^ 3)⁻¹ * ((√(π * τ) ^ 3)⁻¹ * I3 σ⁻¹ A 0 τ⁻¹ B 0 0 0) = nn (σ + τ) (ds A B)
  have : √(π/(σ⁻¹+τ⁻¹+0)) = √(π*σ)*√(π*τ)/√(π*(σ+τ)) := by rw [← sqrt_mul (by positivity), ← sqrt_div (by positivity)]; congr 1; rw [add_zero]; /-> ⊢ π / (σ⁻¹ + τ⁻¹) = π * σ * (π * τ) / (π * (σ + τ)) -/ fs
  rw [I3, this, nn, show -(σ⁻¹*τ⁻¹*ds A B+σ⁻¹*0*ds A 0+τ⁻¹*0*ds B 0)/(σ⁻¹+τ⁻¹+0) = -ds A B/(σ+τ) by rw [add_zero]; /-> ⊢ -(σ⁻¹ * τ⁻¹ * ds A B + σ⁻¹ * 0 * ds A 0 + τ⁻¹ * 0 * ds B 0) / (σ⁻¹ + τ⁻¹) = -ds A B / (σ + τ) -/ fs]
  --> ⊢ (√(π * σ) ^ 3)⁻¹ * ((√(π * τ) ^ 3)⁻¹ * ((√(π * σ) * √(π * τ) / √(π * (σ + τ))) ^ 3 * rexp (-ds A B / (σ + τ)) * ∏ i, OS (0 i) (0 i) ((τ⁻¹ * (B.ofLp i - A.ofLp i) + 0 * (WithLp.ofLp 0 i - A.ofLp i)) / (σ⁻¹ + τ⁻¹ + 0)) (A.ofLp i - B.ofLp i) (1 / (σ⁻¹ + τ⁻¹ + 0) / 2))) = rexp (-ds A B / (σ + τ)) / √(π * (σ + τ)) ^ 3
  simp only [Pi.zero_apply, OS, mo, prod_const_one]; /-> ⊢ (√(π * σ) ^ 3)⁻¹ * ((√(π * τ) ^ 3)⁻¹ * (… * 1)) = … -/ field_simp
def Ph (s u : ℝ) := ∫ v in (0:ℝ)..u, exp (-s*v^2)
lemma Ph_d (s u) : HasDerivAt (Ph s) (exp (-s*u^2)) u := (Continuous.integral_hasStrictDerivAt (f := fun v => exp (-s*v^2)) (by fun_prop) 0 u).hasDerivAt
def cou (σ s : ℝ) := 2/√π * Ph s (√σ)⁻¹
end
end
section
open MeasureTheory Real Finset Function Filter Topology
noncomputable section
section
variable {X Y : Type} [MeasureSpace X] [MeasureSpace Y] [SFinite (vol : Measure X)] [SFinite (vol : Measure Y)]
structure Slot (X Y : Type) [MeasureSpace X] [MeasureSpace Y] where
  get : X → Y
  put : X → Y → X
  gp : ∀ x y, get (put x y) = y
  pp : ∀ x y z, put (put x y) z = put x z
  mp : MeasurePreserving (fun p : X × Y => (put p.1 p.2, get p.1)) ((vol).prod vol) ((vol).prod vol)
  gm : Measurable get
  B : Set Y
  Bm : MeasurableSet B
  B1 : vol B = 1
namespace Slot
variable (S : Slot X Y) {ψ : X → ℝ} {F : Y → ℝ}
abbrev ν : Measure X := (vol).restrict (S.get ⁻¹' S.B)
lemma pm : MeasurePreserving (fun p : X × Y => S.put p.1 p.2) (S.ν.prod vol) vol := by
  have a := S.mp.restrict_preimage (MeasurableSet.univ.prod S.Bm)
  --> a : MeasurePreserving (fun p => (S.put p.1 p.2, S.get p.1)) ((vol.prod vol).restrict ((fun p => (S.put p.1 p.2, S.get p.1)) ⁻¹' Set.univ ×ˢ S.B)) ((vol.prod vol).restrict (Set.univ ×ˢ S.B))
  have : IsProbabilityMeasure ((vol).restrict S.B) := ⟨by simp [S.B1]⟩
  rw [show (fun p : X × Y => (S.put p.1 p.2, S.get p.1)) ⁻¹' Set.univ ×ˢ S.B = (S.get ⁻¹' S.B) ×ˢ Set.univ by ext; simp, ← Measure.prod_restrict, ← Measure.prod_restrict] at a
  --> a : MeasurePreserving … ((vol.restrict (S.get ⁻¹' S.B)).prod (vol.restrict Set.univ)) ((vol.restrict Set.univ).prod (vol.restrict S.B))
  simp only [Measure.restrict_univ] at a
  --> a : MeasurePreserving … ((vol.restrict (S.get ⁻¹' S.B)).prod vol) (vol.prod (vol.restrict S.B))
  exact measurePreserving_fst.comp a
lemma hi {f : X → ℝ} {r} (h : HI vol f r) : HI S.ν (fun x => ∫ y, f (S.put x y)) r := by
  have i := S.pm.integrable_comp_of_integrable h.1
  --> i : Integrable (f ∘ fun p => S.put p.1 p.2) (S.ν.prod vol)
  exact ⟨i.integral_prod_left, (integral_prod _ i).symm.trans ((int_mp S.pm h.1.1).trans h.2)⟩
def sl (ψ : X → ℝ) (x : X) (y : Y) := ψ (S.put x y)
def co (ψ : X → ℝ) (F : Y → ℝ) (x : X) := ip vol (S.sl ψ x) F
lemma co_l2 (a : L2 vol ψ) (b : L2 vol F) : L2 S.ν (S.co ψ F) := (a.mp S.pm).ct b
lemma co_put (x y) : S.co ψ F (S.put x y) = S.co ψ F x := by unfold co sl; /-> ⊢ ip vol (fun y_1 => ψ (S.put (S.put x y) y_1)) F = ip vol (fun y => ψ (S.put x y)) F -/ simp only [S.pp]
def den (ψ : X → ℝ) (F : Y → ℝ) := ip S.ν (S.co ψ F) (S.co ψ F)
def pr (ψ : X → ℝ) (F : Y → ℝ) (x : X) := S.co ψ F x * F (S.get x)
lemma pr_e : (fun p : X × Y => S.pr ψ F (S.put p.1 p.2)) = tp (S.co ψ F) F := by ext; /-> x✝ : X × Y  ⊢ S.pr ψ F (S.put x✝.1 x✝.2) = tp (S.co ψ F) F x✝ -/ simp [pr, co_put, S.gp, tp]
lemma pr_l2 (a : L2 vol ψ) (b : L2 vol F) : L2 vol (S.pr ψ F) := by
  have m : Measurable (S.pr ψ F) := (S.co_l2 a b).m.mul (b.m.comp S.gm)
  have := (S.co_l2 a b).tp b; rw [← pr_e] at this
  --> this : L2 (S.ν.prod vol) fun p => S.pr ψ F (S.put p.1 p.2)
  exact .of m ((S.pm.integrable_comp (m.mul m).aestronglyMeasurable).1 (this.int this))
lemma pr_n (a : L2 vol ψ) (b : L2 vol F) : ip vol (S.pr ψ F) (S.pr ψ F) = S.den ψ F * ip vol F F := by
  rw [← ip_mp S.pm (S.pr_l2 a b) (S.pr_l2 a b), pr_e, ip_tp, den]
lemma exch (a : L2 vol ψ) (b : L2 vol F) : ip ((vol).prod vol) (fun p => tp ψ F (S.put p.1 p.2, S.get p.1)) (tp ψ F) = S.den ψ F := by
  rw [ip_ct ((a.tp b).mp S.mp) a b]
  --> ⊢ ip vol (ct vol (fun y => tp ψ F (S.put y.1 y.2, S.get y.1)) F) ψ = S.den ψ F
  have : ct vol (fun p : X × Y => tp ψ F (S.put p.1 p.2, S.get p.1)) F = S.pr ψ F := by
    ext x; simp only [ct, tp, pr, co, ip, sl, ← integral_mul_const]; congr 1; ext; /-> x : X;  x✝ : Y  ⊢ ψ (S.put x x✝) * F (S.get x) * F x✝ = ψ (S.put x x✝) * F x✝ * F (S.get x) -/ ring
  rw [this, ip_comm, ← ip_mp S.pm a (S.pr_l2 a b), pr_e, ip_ct (a.mp S.pm) (S.co_l2 a b) b]; /-> ⊢ ip S.ν (ct vol (fun y => ψ (S.put y.1 y.2)) F) (S.co ψ F) = S.den ψ F -/ rfl
end Slot
end
section
variable {Z ι : Type} [MeasurableSpace Z] {μ : Measure Z} {s : ι → Z → Z} {I : Finset ι} {w u : Z → ℝ}
def Sy (s : ι → Z → Z) (I : Finset ι) (w : Z → ℝ) (z : Z) := w z - ∑ i ∈ I, w (s i z)
lemma Sy_l2 (m : ∀ i, MeasurePreserving (s i) μ μ) (a : L2 μ w) : L2 μ (Sy s I w) := a.sub (.sum fun i _ => a.mp (m i))
lemma Sy_ip (m : ∀ i, MeasurePreserving (s i) μ μ) (a : L2 μ w) (b : L2 μ u) : ip μ (Sy s I w) u = ip μ w u - ∑ i ∈ I, ip μ (fun z => w (s i z)) u := by
  unfold Sy; /-> ⊢ ip μ (fun z => w z - ∑ i ∈ I, w (s i z)) u = ip μ w u - ∑ i ∈ I, ip μ (fun z => w (s i z)) u -/ rw [ip_sub a (.sum fun i _ => a.mp (m i)) b, ip_sum (fun i _ => a.mp (m i)) b]
lemma Sy_an (v : ∀ i z, s i (s i z) = z) (h : ∀ i ∈ I, ∀ j ∈ I, j ≠ i → ∀ z, w (s j (s i z)) = -w (s j z)) : ∀ i ∈ I, ∀ z, Sy s I w (s i z) = -Sy s I w z := by
  classical
  intro i hi z; unfold Sy
  --> i : ι;  hi : i ∈ I;  z : Z  ⊢ w (s i z) - ∑ i_1 ∈ I, w (s i_1 (s i z)) = -(w z - ∑ i ∈ I, w (s i z))
  rw [← add_sum_erase _ _ hi, ← add_sum_erase _ _ hi, v, sum_congr rfl fun j hj => h i hi j (mem_of_mem_erase hj) (ne_of_mem_erase hj) z, sum_neg_distrib]; /-> ⊢ w (s i z) - (w z + -∑ x ∈ I.erase i, w (s x z)) = -(w z - (w (s i z) + ∑ x ∈ I.erase i, w (s x z))) -/ ring
lemma ip_an {e : Z → Z} (m : MeasurePreserving e μ μ) (a : L2 μ w) (b : L2 μ u) (h : ∀ z, u (e z) = -u z) : ip μ (fun z => w (e z)) u = -ip μ w u := by
  rw [← ip_mp m a b]; /-> ⊢ ip μ (fun z => w (e z)) u = -ip μ (fun y => w (e y)) fun y => u (e y) -/ simp [ip, h, integral_neg]
lemma Sy_pos (m : ∀ i, MeasurePreserving (s i) μ μ) (a : L2 μ w) (b : L2 μ u) (h : ∀ i ∈ I, ∀ z, u (s i z) = -u z) (p : 0 ≤ ip μ (Sy s I w) u) : 0 ≤ ip μ w u := by
  rw [Sy_ip m a b, sum_congr rfl fun i hi => ip_an (m i) a b (h i hi), sum_const, nsmul_eq_mul] at p
  --> p : 0 ≤ ip μ w u - ↑(#I) * -ip μ w u
  nlinarith [I.card.cast_nonneg (α := ℝ)]
end
abbrev Cf (N : ℕ) := Fin N → Space
section
variable {N : ℕ}
lemma up_mp (i : Fin N) : MeasurePreserving (fun p : Cf N × Space => (update p.1 i p.2, p.1 i)) ((vol).prod vol) ((vol).prod vol) := …  -- left out, as it's proved elsewhere
lemma exB : ∃ B : Set Space, MeasurableSet B ∧ vol B = 1 :=
  ⟨_, (EuclideanSpace.basisFun (Fin 3) ℝ).toBasis.parallelepiped.isCompact.measurableSet, (EuclideanSpace.basisFun (Fin 3) ℝ).volume_parallelepiped⟩
def S1 (i : Fin N) : Slot (Cf N) Space := ⟨fun x => x i, fun x y => update x i y, by simp, by simp, up_mp i, by fun_prop, _, exB.choose_spec.1, exB.choose_spec.2⟩
abbrev ZZ (N : ℕ) := Cf N × Space × Space
def zs (i : Fin N) (z : ZZ N) : ZZ N := (update z.1 i z.2.1, z.1 i, z.2.2)
def zc (z : ZZ N) : ZZ N := (z.1, z.2.2, z.2.1)
def zt (i : Fin N) (z : ZZ N) : ZZ N := (update z.1 i z.2.2, z.2.1, z.1 i)
lemma zs_mp (i : Fin N) : MeasurePreserving (zs i) vol vol :=
  have a := measurePreserving_prodAssoc (vol : Measure (Cf N)) (vol : Measure Space) (vol : Measure Space)
  a.comp (((up_mp i).prod (.id vol)).comp a.symm)
lemma zc_mp : MeasurePreserving (zc (N := N)) vol vol := (MeasurePreserving.id (vol : Measure (Cf N))).prod (Measure.measurePreserving_swap (μ := (vol : Measure Space)) (ν := (vol : Measure Space)))
lemma zt_mp (i : Fin N) : MeasurePreserving (zt i) vol vol := zc_mp.comp ((zs_mp i).comp zc_mp)
macro "zz" : tactic => `(tactic| (simp only [zs, zt, zc, Prod.ext_iff, funext_iff, Function.update_apply, Function.comp, Equiv.swap_apply_def] <;> grind))
def S2 {i j : Fin N} (h : i ≠ j) : Slot (Cf N) (Space × Space) where
  get x := (x i, x j)
  put x y := update (update x j y.2) i y.1
  gp := by simp [h.symm]
  pp := by intros; /-> x✝ : Cf N;  y✝ z✝ : Space × Space  ⊢ update (update (update (update x✝ j y✝.2) i y✝.1) j z✝.2) i z✝.1 = update (update x✝ j z✝.2) i z✝.1 -/ zz
  mp := by
    --> ⊢ MeasurePreserving (fun p => (update (update p.1 j p.2.2) i p.2.1, p.1 i, p.1 j)) (vol.prod vol) (vol.prod vol)
    have := (zs_mp i).comp (zt_mp j)
    --> this : MeasurePreserving (zs i ∘ zt j) vol vol
    simp only [comp_def, zs, zt, update_of_ne h] at this; /-> this : MeasurePreserving (fun x => (update (update x.1 j x.2.2) i x.2.1, x.1 i, x.1 j)) vol vol -/ exact this
  gm := by fun_prop
  B := exB.choose ×ˢ exB.choose
  Bm := exB.choose_spec.1.prod exB.choose_spec.1
  B1 := by rw [Measure.volume_eq_prod, Measure.prod_prod, exB.choose_spec.2, mul_one]
def An (I : Finset (Fin N)) (ψ : Cf N → ℝ) := ∀ i ∈ I, ∀ j ∈ I, i ≠ j → ∀ x, ψ (x ∘ Equiv.swap i j) = -ψ x
variable {I J : Finset (Fin N)} {ψ : Cf N → ℝ} {f g : Space → ℝ} {F : Space × Space → ℝ}
lemma An.up (h : An I ψ) {i j} (hi : i ∈ I) (hj : j ∈ I) (n : j ≠ i) (x : Cf N) (y) : ψ (update (update x i y) j (x i)) = -ψ (update x j y) := by
  rw [← h i hi j hj n.symm]; congr 1; /-> ⊢ update (update x i y) j (x i) = update x j y ∘ ⇑(Equiv.swap i j) -/ zz
lemma pauli (h : An I ψ) (a : L2 vol ψ) (b : L2 vol f) : ∑ i ∈ I, (S1 i).den ψ f ≤ ip vol ψ ψ * ip vol f f := by
  have w := a.tp b
  --> w : L2 (vol.prod vol) (tp ψ f)
  have := Sy_pos (I := I) up_mp w (Sy_l2 up_mp w) (Sy_an (by simp) fun i hi j hj n z => by simp [tp, h.up hi hj n, n]) (ip_nn _ _)
  --> this : 0 ≤ ip (vol.prod vol) (tp ψ f) (Sy (fun i p => (update p.1 i p.2, p.1 i)) I (tp ψ f))
  rw [ip_comm, Sy_ip up_mp w w, ip_tp, sub_nonneg] at this
  --> this : ∑ i ∈ I, ip (vol.prod vol) (fun z => tp ψ f (update z.1 i z.2, z.1 i)) (tp ψ f) ≤ ip vol ψ ψ * ip vol f f
  exact (sum_congr rfl fun i _ => ((S1 i).exch a b).symm).trans_le this
def D2 (ψ : Cf N → ℝ) (F : Space × Space → ℝ) (i j : Fin N) := ip vol (fun z => tp ψ F (zs i (zt j z))) (tp ψ F)
def D1 (ψ : Cf N → ℝ) (F : Space × Space → ℝ) (i : Fin N) := ip vol (fun z => tp ψ F (zs i z)) (tp ψ F)
lemma D2_eq (a : L2 vol ψ) (b : L2 vol F) {i j} (h : i ≠ j) : D2 ψ F i j = (S2 h).den ψ F := by
  rw [← Slot.exch _ a b]; simp only [D2, zs, zt, update_of_ne h]; /-> ⊢ ip vol (fun z => tp ψ F (update (update z.1 j z.2.2) i z.2.1, z.1 i, z.1 j)) (tp ψ F) = ip (vol.prod vol) (fun p => tp ψ F ((S2 h).put p.1 p.2, (S2 h).get p.1)) (tp ψ F) -/ rfl
lemma Lw (a : L2 vol ψ) (b : L2 vol F) : L2 vol (tp ψ F) := a.tp b
lemma Lt (a : L2 vol f) (b : L2 vol g) : L2 vol (tp f g) := a.tp b
lemma D2_sw (a : L2 vol ψ) (b : L2 vol f) (c : L2 vol g) {i j} (h : i ≠ j) : D2 ψ (tp f g) i j = D2 ψ (tp g f) j i := by
  have w := Lw a (Lt b c)
  --> w : L2 vol (tp ψ (tp f g))
  rw [D2, ← ip_mp zc_mp ((w.mp (zs_mp i)).mp (zt_mp j)) w, D2]
  --> ⊢ (ip vol (fun y => tp ψ (tp f g) (zs i (zt j (zc y)))) fun y => tp ψ (tp f g) (zc y)) = ip vol (fun z => tp ψ (tp g f) (zs j (zt i z))) (tp ψ (tp g f))
  congr 1 <;> ext z <;> simp [tp, zs, zt, zc, h, h.symm, mul_comm, update_comm h]
def Sg (F : Space × Space → ℝ) (s : ℝ) := ∀ x y, F (y,x) = s * F (x,y)
lemma D1_t (a : L2 vol ψ) (b : L2 vol F) {s} (hs : s*s = 1) (h : Sg F s) (j) : ip vol (fun z => tp ψ F (zt j z)) (tp ψ F) = D1 ψ F j := by
  have w := Lw a b
  --> w : L2 vol (tp ψ F)
  rw [← ip_mp zc_mp (w.mp (zt_mp j)) w, D1]; unfold ip; congr 1; ext ⟨x,p,q⟩
  --> x : Cf N;  p q : Space
  --> ⊢ (fun y => tp ψ F (zt j (zc y))) (x, p, q) * (fun y => tp ψ F (zc y)) (x, p, q) = (fun z => tp ψ F (zs j z)) (x, p, q) * tp ψ F (x, p, q)
  simp only [tp, zs, zt, zc]; rw [h p q, h (x j) q]; /-> ⊢ ψ (update x j p) * (s * F (x j, q)) * (ψ x * (s * F (p, q))) = ψ (update x j p) * F (x j, q) * (ψ x * F (p, q)) -/ grind
lemma Sy_t (a : L2 vol ψ) (b : L2 vol F) {s} (hs : s*s = 1) (h : Sg F s) (j) :
    ip vol (fun z => Sy zs I (tp ψ F) (zt j z)) (tp ψ F) = D1 ψ F j - ∑ i ∈ I, D2 ψ F i j := by
  have w := Lw a b
  --> w : L2 vol (tp ψ F)
  have k (i) (_ : i ∈ I) := (w.mp (zs_mp i)).mp (zt_mp j)
  --> k : ∀ i ∈ I, L2 vol fun y => tp ψ F (zs i (zt j y))
  unfold Sy; rw [ip_sub (w.mp (zt_mp j)) (.sum k) w, ip_sum k w, D1_t a b hs h]; /-> ⊢ D1 ψ F j - ∑ i ∈ I, ip vol (fun y => tp ψ F (zs i (zt j y))) (tp ψ F) = D1 ψ F j - ∑ i ∈ I, D2 ψ F i j -/ rfl
lemma Sy_s (h : An I ψ) : ∀ i ∈ I, ∀ z, Sy zs I (tp ψ F) (zs i z) = -Sy zs I (tp ψ F) z :=
  Sy_an (by simp [zs]) fun i hi j hj n z => by simp [zs, tp, h.up hi hj n, n]
lemma Sy_0 (a : L2 vol ψ) (b : L2 vol F) : ip vol (Sy zs I (tp ψ F)) (tp ψ F) = ip vol ψ ψ * ip vol F F - ∑ i ∈ I, D1 ψ F i := by
  rw [Sy_ip zs_mp (Lw a b) (Lw a b), ← ip_tp]; /-> ⊢ ip vol (tp ψ F) (tp ψ F) - ∑ i ∈ I, ip vol (fun z => tp ψ F (zs i z)) (tp ψ F) = ip (vol.prod vol) (tp ψ F) (tp ψ F) - ∑ i ∈ I, D1 ψ F i -/ rfl
lemma Qopp (hI : An I ψ) (hJ : An J ψ) (d : ∀ i ∈ I, ∀ j ∈ J, i ≠ j) (a : L2 vol ψ) (b : L2 vol F) {s} (hs : s*s = 1) (h : Sg F s) :
    ∑ i ∈ I, D1 ψ F i + ∑ i ∈ J, D1 ψ F i - ip vol ψ ψ * ip vol F F ≤ ∑ j ∈ J, ∑ i ∈ I, D2 ψ F i j := by
  have w := Lw a b
  --> w : L2 vol (tp ψ F)
  have v := Sy_l2 (I := I) zs_mp w
  --> v : L2 vol (Sy zs I (tp ψ F))
  have u := Sy_l2 (I := J) zt_mp v
  --> u : L2 vol (Sy zt J (Sy zs I (tp ψ F)))
  have cm (i) (hi : i ∈ I) (j) (hj : j ∈ J) (z) : zs i (zt j z) = zt j (zs i z) := by have := d i hi j hj; /-> this : i ≠ j -/ zz
  have p := Sy_pos zt_mp v u (Sy_an (by simp [zt]) fun j hj k hk n z => by
    --> j : Fin N;  hj : j ∈ J;  k : Fin N;  hk : k ∈ J;  n : k ≠ j;  z : ZZ N
    --> ⊢ Sy zs I (tp ψ F) (zt k (zt j z)) = -Sy zs I (tp ψ F) (zt k z)
    have e (z) : tp ψ F (zt k (zt j z)) = -tp ψ F (zt k z) := by simp [zt, tp, hJ.up hj hk n, n]
    simp only [Sy, e, neg_sub', ← sum_neg_distrib]; congr 1; sc i hi
    --> i : Fin N;  hi : i ∈ I  ⊢ tp ψ F (zs i (zt k (zt j z))) = -tp ψ F (zs i (zt k z))
    rw [cm i hi k hk, cm i hi j hj, e, cm i hi k hk]) (ip_nn _ _)
  --> p : 0 ≤ ip vol (Sy zs I (tp ψ F)) (Sy zt J (Sy zs I (tp ψ F)))
  have q := Sy_pos zs_mp w u (fun i hi z => by
    --> i : Fin N;  hi : i ∈ I;  z : ZZ N
    --> ⊢ Sy zt J (Sy zs I (tp ψ F)) (zs i z) = -Sy zt J (Sy zs I (tp ψ F)) z
    have e := Sy_s (F := F) hI i hi
    --> e : ∀ (z : ZZ N), Sy zs I (tp ψ F) (zs i z) = -Sy zs I (tp ψ F) z
    generalize Sy zs I (tp ψ F) = V at e
    --> V : ZZ N → ℝ;  e : ∀ (z : ZZ N), V (zs i z) = -V z  ⊢ Sy zt J V (zs i z) = -Sy zt J V z
    simp only [Sy, e, neg_sub', ← sum_neg_distrib]; congr 1; sc j hj; rw [← cm i hi j hj, e]) p
  --> q : 0 ≤ ip vol (tp ψ F) (Sy zt J (Sy zs I (tp ψ F)))
  rw [ip_comm, Sy_ip zt_mp v w, Sy_0 a b] at q
  --> q : 0 ≤ ip vol ψ ψ * ip vol F F - ∑ i ∈ I, D1 ψ F i - ∑ i ∈ J, ip vol (fun z => Sy zs I (tp ψ F) (zt i z)) (tp ψ F)
  simp only [Sy_t a b hs h, sum_sub_distrib] at q; /-> q : 0 ≤ ip vol ψ ψ * ip vol F F - ∑ i ∈ I, D1 ψ F i - (∑ i ∈ J, D1 ψ F i - ∑ x ∈ J, ∑ i ∈ I, D2 ψ F i x) -/ linarith
lemma Qsame (hI : An I ψ) (a : L2 vol ψ) (b : L2 vol F) (h : Sg F (-1)) :
    4 * ∑ i ∈ I, D1 ψ F i - 2 * (ip vol ψ ψ * ip vol F F) ≤ ∑ j ∈ I, ∑ i ∈ I.erase j, D2 ψ F i j := by
  have w := Lw a b
  --> w : L2 vol (tp ψ F)
  have v := Sy_l2 (I := I) zs_mp w
  --> v : L2 vol (Sy zs I (tp ψ F))
  let t : Option (Fin N) → ZZ N → ZZ N := fun o => o.elim zc zt
  have tm : ∀ o, MeasurePreserving (t o) vol vol := fun | none => zc_mp | some i => zt_mp i
  have u := Sy_l2 (I := I.insertNone) tm v
  --> u : L2 vol (Sy t (insertNone I) (Sy zs I (tp ψ F)))
  have e := Sy_s (F := F) hI
  --> e : ∀ i ∈ I, ∀ (z : ZZ N), Sy zs I (tp ψ F) (zs i z) = -Sy zs I (tp ψ F) z
  have an := Sy_an (s := t) (I := I.insertNone) (w := Sy zs I (tp ψ F)) (by rintro (_|i) z <;> simp [t, zt, zc]) (by
    --> ⊢ ∀ i ∈ insertNone I, ∀ j ∈ insertNone I, j ≠ i → ∀ (z : ZZ N), Sy zs I (tp ψ F) (t j (t i z)) = -Sy zs I (tp ψ F) (t j z)
    rintro (_|i) hi (_|j) hj n z <;> simp only [some_mem_insertNone, t, Option.elim] at hi hj ⊢
    --> hi hj : none ∈ insertNone I;  n : none ≠ none;  z : ZZ N
    --> ⊢ Sy zs I (tp ψ F) (zc (zc z)) = -Sy zs I (tp ψ F) (zc z)
    · exact absurd rfl n
    --> hi : none ∈ insertNone I;  j : Fin N;  n : some j ≠ none;  z : ZZ N;  hj : j ∈ I
    --> ⊢ Sy zs I (tp ψ F) (zt j (zc z)) = -Sy zs I (tp ψ F) (zt j z)
    · rw [← e j hj]; congr 1; /-> ⊢ zt j (zc z) = zs j (zt j z) -/ zz
    --> i : Fin N;  hj : none ∈ insertNone I;  n : none ≠ some i;  z : ZZ N;  hi : i ∈ I
    --> ⊢ Sy zs I (tp ψ F) (zc (zt i z)) = -Sy zs I (tp ψ F) (zc z)
    · rw [← e i hi]; /-> ⊢ Sy zs I (tp ψ F) (zc (zt i z)) = Sy zs I (tp ψ F) (zs i (zc z)) -/ rfl
    --> i j : Fin N;  n : some j ≠ some i;  z : ZZ N;  hi : i ∈ I;  hj : j ∈ I
    --> ⊢ Sy zs I (tp ψ F) (zt j (zt i z)) = -Sy zs I (tp ψ F) (zt j z)
    · have : j ≠ i := by simpa using n
      rw [show zt j (zt i z) = zs i (zs j (zs i (zt j z))) by zz, e i hi, e j hj, e i hi, neg_neg])
  --> an : ∀ i ∈ insertNone I, ∀ (z : ZZ N), Sy t (insertNone I) (Sy zs I (tp ψ F)) (t i z) = -Sy t (insertNone I) (Sy zs I (tp ψ F)) z
  have q := Sy_pos zs_mp w u (fun i hi z => by
    --> i : Fin N;  hi : i ∈ I;  z : ZZ N
    --> ⊢ Sy t (insertNone I) (Sy zs I (tp ψ F)) (zs i z) = -Sy t (insertNone I) (Sy zs I (tp ψ F)) z
    rw [show zs i z = t none (t (some i) (t none z)) from rfl, an _ (by simp), an _ (by simpa), an _ (by simp), neg_neg]) (Sy_pos tm v u an (ip_nn _ _))
  --> q : 0 ≤ ip vol (tp ψ F) (Sy t (insertNone I) (Sy zs I (tp ψ F)))
  have wc (z) : tp ψ F (zc z) = -tp ψ F z := by simp [tp, zc, h z.2.1 z.2.2]
  have dg (j) : D2 ψ F j j = -D1 ψ F j := by
    have this (z) : zs j (zt j z) = zc (zs j z) := by zz
    simp [D2, D1, this, wc, ip, integral_neg]
  rw [ip_comm, Sy_ip tm v w, sum_insertNone] at q
  --> q : 0 ≤ ip vol (Sy zs I (tp ψ F)) (tp ψ F) - (ip vol (fun z => Sy zs I (tp ψ F) (t none z)) (tp ψ F) + ∑ x ∈ I, ip vol (fun z => Sy zs I (tp ψ F) (t (some x) z)) (tp ψ F))
  simp only [t, Option.elim, Sy_t a b (by norm_num) h, ip_an zc_mp v w wc, Sy_0 a b, sum_sub_distrib] at q
  --> q : 0 ≤ ip vol ψ ψ * ip vol F F - ∑ i ∈ I, D1 ψ F i - (-(ip vol ψ ψ * ip vol F F - ∑ i ∈ I, D1 ψ F i) + (∑ i ∈ I, D1 ψ F i - ∑ x ∈ I, ∑ i ∈ I, D2 ψ F i x))
  rw [sum_congr rfl fun j hj => sum_erase_eq_sub (f := fun i => D2 ψ F i j) hj]
  --> ⊢ 4 * ∑ i ∈ I, D1 ψ F i - 2 * (ip vol ψ ψ * ip vol F F) ≤ ∑ j ∈ I, (∑ x ∈ I, D2 ψ F x j - D2 ψ F j j)
  simp only [dg, sum_sub_distrib, sum_neg_distrib]; /-> ⊢ 4 * ∑ i ∈ I, D1 ψ F i - 2 * (ip vol ψ ψ * ip vol F F) ≤ ∑ x ∈ I, ∑ x_1 ∈ I, D2 ψ F x_1 x - -∑ i ∈ I, D1 ψ F i -/ linarith
lemma cs_l2 {X : Type} [MeasurableSpace X] [TopologicalSpace X] [OpensMeasurableSpace X] {μ : Measure X} [IsFiniteMeasureOnCompacts μ] {f : X → ℝ}
  (c : Continuous f) (s : HasCompactSupport f) : L2 μ f := ⟨c.measurable, c.memLp_of_hasCompactSupport s⟩
structure St (ψ : Cf N → ℝ) : Prop where
  c : ContDiff ℝ (⊤ : ℕ∞) ψ
  s : HasCompactSupport ψ
lemma St.l (a : St ψ) : L2 vol ψ := cs_l2 a.c.continuous a.s
lemma St.s1 (a : St ψ) (i x) : HasCompactSupport ((S1 i).sl ψ x) := a.s.comp_isClosedEmbedding (isClosedEmbedding_update x i)
lemma St.n (a : St ψ) (i x) : Nice ((S1 i).sl ψ x) := by
  have c : ContDiff ℝ (⊤ : ℕ∞) ((S1 i).sl ψ x) := a.c.comp (contDiff_update _ x i)
  have s := a.s1 i x
  --> s : HasCompactSupport ((S1 i).sl ψ x)
  have t (k) : HasCompactSupport (pd k ((S1 i).sl ψ x)) := s.fderiv_apply ℝ _
  exact ⟨c, ⟨c.continuous.measurable, c.continuous.bounded_above_of_compact_support s⟩, cs_l2 c.continuous s,
    fun k => ⟨(pd_cont c k).measurable, (pd_cont c k).bounded_above_of_compact_support (t k)⟩, fun k => cs_l2 (pd_cont c k) (t k)⟩
lemma St.l2 (a : St ψ) {i j : Fin N} (h : i ≠ j) (x) : L2 vol ((S2 h).sl ψ x) := by
  have c : Continuous ((S2 h).put x) := by simp only [S2]; /-> ⊢ Continuous fun y => update (update x j y.2) i y.1 -/ fun_prop
  exact cs_l2 (a.c.continuous.comp c) (a.s.comp_isClosedEmbedding (Function.LeftInverse.isClosedEmbedding (f := (S2 h).get) ((S2 h).gp x) (by simp only [S2]; fun_prop) c))
lemma cpauli (hI : An I ψ) {j} (hj : j ∉ I) (a : St ψ) (b : L2 vol f) (c : L2 vol g) (f0 : 0 < ip vol f f) (g0 : 0 < ip vol g g) :
    ∑ i ∈ I, D2 ψ (tp f g) i j ≤ ip vol f f * (S1 j).den ψ g := by
  have l := (S1 j).pr_l2 a.l c
  --> l : L2 vol ((S1 j).pr ψ g)
  have p := pauli (I := I) (fun i hi k hk n x => by
    --> i : Fin N;  hi : i ∈ I;  k : Fin N;  hk : k ∈ I;  n : i ≠ k;  x : Fin N → Space
    --> ⊢ (S1 j).pr ψ g (x ∘ ⇑(Equiv.swap i k)) = -(S1 j).pr ψ g x
    have n1 : j ≠ i := by grind
    have n2 : j ≠ k := by grind
    have this (y) : update (x ∘ Equiv.swap i k) j y = update x j y ∘ Equiv.swap i k := by zz
    simp [Slot.pr, Slot.co, Slot.sl, ip, S1, this, hI i hi k hk n, integral_neg, Equiv.swap_apply_of_ne_of_ne n1 n2]) l b
  --> p : ∑ i ∈ I, (S1 i).den ((S1 j).pr ψ g) f ≤ ip vol ((S1 j).pr ψ g) ((S1 j).pr ψ g) * ip vol f f
  have e (i) (hi : i ∈ I) : (S1 i).den ((S1 j).pr ψ g) f = D2 ψ (tp f g) i j * ip vol g g := by
    have n : i ≠ j := by grind
    have : (S1 i).pr ((S1 j).pr ψ g) f = (S2 n).pr ψ (tp f g) := by
      ext x; rw [Slot.pr, Slot.pr, Slot.co, Slot.co, Measure.volume_eq_prod, ip_ct (a.l2 n x) b c]
      --> x : Cf N
      --> ⊢ ip vol ((S1 i).sl ((S1 j).pr ψ g) x) f * f ((S1 i).get x) = ip vol (ct vol ((S2 n).sl ψ x) g) f * tp f g ((S2 n).get x)
      have : (S1 i).sl ((S1 j).pr ψ g) x = fun y => g (x j) * ct vol ((S2 n).sl ψ x) g y := by
        ext y; simp only [Slot.pr, Slot.co, Slot.sl, ip, S1, S2, ct, update_of_ne n.symm, update_comm n]; /-> y : Space  ⊢ (∫ (x_1 : Space), ψ (update (update x j x_1) i y) * g x_1) * g (x j) = g (x j) * ∫ (x_1 : Space), ψ (update (update x j x_1) i y) * g x_1 -/ ring
      rw [this, ip_cm]; simp only [S1, S2, tp]; ring
    have q := (S1 i).pr_n l b
    --> q : ip vol ((S1 i).pr ((S1 j).pr ψ g) f) ((S1 i).pr ((S1 j).pr ψ g) f) = (S1 i).den ((S1 j).pr ψ g) f * ip vol f f
    rw [this, Slot.pr_n _ a.l (Lt b c), Measure.volume_eq_prod, ip_tp, ← D2_eq a.l (Lt b c)] at q
    --> q : D2 ψ (tp f g) i j * (ip vol f f * ip vol g g) = (S1 i).den ((S1 j).pr ψ g) f * ip vol f f
    apply mul_right_cancel₀ f0.ne'; /-> ⊢ (S1 i).den ((S1 j).pr ψ g) f * ip vol f f = D2 ψ (tp f g) i j * ip vol g g * ip vol f f -/ linarith
  rw [sum_congr rfl e, ← sum_mul, Slot.pr_n _ a.l c] at p
  --> p : (∑ i ∈ I, D2 ψ (tp f g) i j) * ip vol g g ≤ (S1 j).den ψ g * ip vol g g * ip vol f f
  exact le_of_mul_le_mul_right (by linarith) g0
def cT (F : Space × Space → ℝ) (φ : Space → ℝ) (y : Space) := ip vol (fun x => F (x,y)) φ
lemma cT_l2 (b : L2 vol F) (c : L2 vol f) : L2 vol (cT F f) := (L2.mp (μ := (vol).prod vol) b Measure.measurePreserving_swap).ct c
lemma cT_ip (b : L2 vol F) (c : L2 vol f) (d : L2 vol g) : ip vol (cT F f) g = ip vol (ct vol F g) f := (ip_ct' (μ := vol) (ν := vol) b c d).symm
lemma D1_hi (a : St ψ) (b : L2 vol F) (i) : HI (S1 i).ν (fun x => ip vol (cT F ((S1 i).sl ψ x)) (cT F ((S1 i).sl ψ x))) (D1 ψ F i) := by
  have w := Lw a.l b
  --> w : L2 vol (tp ψ F)
  have k : L2 ((vol).prod vol) _ := w.mp (zs_mp i)
  --> k : L2 (vol.prod vol) fun y => tp ψ F (zs i y)
  refine ((S1 i).hi ((k.ct b).hi a.l)).cg (fun x => ?_) (ip_ct k a.l b)
  --> x : Cf N
  --> ⊢ … = ∫ (y : Space), ct vol (fun y => tp ψ F (zs i y)) F ((S1 i).put x y) * ψ ((S1 i).put x y)
  have l := (a.n i x).l
  --> l : L2 vol ((S1 i).sl ψ x)
  rw [cT_ip b l (cT_l2 b l)]
  --> ⊢ ip vol (ct vol F (cT F ((S1 i).sl ψ x))) ((S1 i).sl ψ x) = …
  refine integral_congr_ae ((L2.ae (μ := vol) (ν := vol) b).mono fun y h => ?_)
  --> y : Space;  h : L2 vol fun y_1 => F (y, y_1)
  --> ⊢ (fun x_1 => ct vol F (cT F ((S1 i).sl ψ x)) x_1 * (S1 i).sl ψ x x_1) y = (fun y => …) y
  simp only; congr 1
  --> ⊢ ct vol F (cT F ((S1 i).sl ψ x)) y = ct vol (fun y => tp ψ F (zs i y)) F ((S1 i).put x y)
  rw [ct, ip_comm, cT_ip b l h, ← ip_ct (μ := vol) (ν := vol) b l h, ip_comm, ct]
  --> ⊢ ip (vol.prod vol) (tp ((S1 i).sl ψ x) fun y_1 => F (y, y_1)) F = ip vol (fun y_1 => tp ψ F (zs i ((S1 i).put x y, y_1))) F
  congr 1; ext p; /-> p : Space × Space  ⊢ tp ((S1 i).sl ψ x) (fun y_1 => F (y, y_1)) p = tp ψ F (zs i ((S1 i).put x y, p)) -/ simp [tp, zs, S1, Slot.sl]
end
end
end
section
open MeasureTheory Real Finset Function Filter Topology
noncomputable section
section
variable {f : Space → ℝ}
lemma ds_line (A x : Space) (i) (t : ℝ) : ds (x+t • ee i) A = ds x A + (2*(x i-A i)*t + t^2) := by
  fin_cases i <;> simp [ds, Fin.sum_univ_three] <;> ring
lemma hardy0 (n : Nice f) (s : HasCompactSupport f) (A) {δ : ℝ} (h : 0 < δ) : ∃ r ≤ 4 * kin f f, HI vol (fun x => (ds x A+δ)⁻¹ * (f x * f x)) r := by
  have p (x) : 0 < ds x A+δ := by linarith [ds_nn x A]
  have cd : ContDiff ℝ (⊤ : ℕ∞) fun x => (ds x A+δ)⁻¹ := .inv (by unfold ds; fun_prop) fun x => (p x).ne'
  have c := n.c
  --> c : ContDiff ℝ (↑⊤) f
  have I (g : Space → ℝ) (a : Continuous g) (b : HasCompactSupport g) : Integrable g := a.integrable_of_hasCompactSupport b
  let u (i : Fin 3) (x : Space) := (x i-A i) * (ds x A+δ)⁻¹ * (f x * f x)
  have uc (i) : ContDiff ℝ (⊤ : ℕ∞) (u i) := (ContDiff.mul (by fun_prop) cd).mul (c.mul c)
  have us (i) : HasCompactSupport (u i) := s.mul_left.mul_left
  have ud (i) := (uc i).differentiable (by simp)
  --> ud : ∀ (i : Fin 3), Differentiable ℝ (u i)
  have z (i) : HI vol (pd i (u i)) 0 := by
    have k := I _ (pd_cont (uc i) i) ((us i).fderiv_apply ℝ _)
    --> k : Integrable (pd i (u i)) vol
    refine ⟨k, ?_⟩
    --> ⊢ ∫ (x : Space), pd i (u i) x = 0
    simpa [pd] using integral_mul_fderiv_eq_neg_fderiv_mul_of_integrable (μ := vol) (f := fun _ => (1:ℝ)) (g := u i) (v := ee i) (by simp) (by simp only [one_mul]; exact k) (by simpa using I _ (uc i).continuous (us i)) (by simp) (fun x _ => ud i x)
  have e (i x) : pd i (u i) x = ((ds x A+δ)⁻¹ - 2*(x i-A i)^2*(ds x A+δ)⁻¹^2) * f x^2 + 2*(x i-A i)*(ds x A+δ)⁻¹*f x*pd i f x := by
    apply pd_of (ud i)
    --> ⊢ HasDerivAt (fun t => u i (x + t • ee i)) (… + …) 0
    have t := hasDerivAt_id' (0:ℝ)
    --> t : HasDerivAt (fun x => x) 1 0
    have l := pd_line n.d i x 0
    --> l : HasDerivAt (fun t => f (x + t • ee i)) (pd i f (x + 0 • ee i)) 0
    have q (t : ℝ) : (x+t • ee i) i = x i+t := by simp
    simp only [u, ds_line, q]
    --> ⊢ HasDerivAt (fun t => (x.ofLp i + t - A.ofLp i) * (ds x A + (2 * (x.ofLp i - A.ofLp i) * t + t ^ 2) + δ)⁻¹ * (f (x + t • ee i) * f (x + t • ee i))) … 0
    refine ((((t.const_add _).sub_const _).fun_mul (((((t.const_mul _).fun_add (t.fun_pow 2)).const_add _).add_const _).fun_inv (by simpa using (p x).ne'))).fun_mul (l.fun_mul l)).congr_deriv ?_
    have := p x
    --> this : 0 < ds x A + δ  ⊢ (long)
    simp; /-> ⊢ ((ds x A + δ)⁻¹ + (x.ofLp i - A.ofLp i) * (-(2 * (x.ofLp i - A.ofLp i)) / (ds x A + δ) ^ 2)) * (f x * f x) + (x.ofLp i - A.ofLp i) * (ds x A + δ)⁻¹ * (pd i f x * f x + f x * pd i f x) = ((ds x A + δ)⁻¹ - 2 * (x.ofLp i - A.ofLp i) ^ 2 * ((ds x A + δ) ^ 2)⁻¹) * f x ^ 2 + … -/ fs
  have k := HI.of (I (fun x => (ds x A+δ)⁻¹ * (f x * f x)) (cd.mul (c.mul c)).continuous s.mul_left.mul_left)
  --> k : HI vol (fun x => (ds x A + δ)⁻¹ * (f x * f x)) (∫ (x : Space), (ds x A + δ)⁻¹ * (f x * f x))
  refine ⟨_, (k.le (HI.sum univ fun i _ => (((n.dl i).hi (n.dl i)).cm 4).add ((z i).cm 2)) fun x => ?_).trans (by simp [kin, mul_sum]), k⟩
  --> x : Space  ⊢ (ds x A + δ)⁻¹ * (f x * f x) ≤ ∑ i, (4 * (pd i f x * pd i f x) + 2 * pd i (u i) x)
  simp only [e, Fin.sum_univ_three]
  have w : (ds x A+δ)⁻¹ * ds x A ≤ 1 := by rw [inv_mul_le_iff₀ (p x)]; /-> ⊢ ds x A ≤ (ds x A + δ) * 1 -/ linarith
  have v := mul_le_mul_of_nonneg_left w (mul_nonneg (inv_pos.2 (p x)).le (sq_nonneg (f x)))
  --> v : (ds x A + δ)⁻¹ * f x ^ 2 * ((ds x A + δ)⁻¹ * ds x A) ≤ (ds x A + δ)⁻¹ * f x ^ 2 * 1  ⊢ (long)
  generalize (ds x A+δ)⁻¹ = y at *
  --> y : ℝ;  w : y * ds x A ≤ 1;  v : y * f x ^ 2 * (y * ds x A) ≤ y * f x ^ 2 * 1  ⊢ (long)
  have q (i) := sq_nonneg (2*pd i f x + (x i-A i)*y*f x)
  --> q : ∀ (i : Fin 3), 0 ≤ (2 * pd i f x + (x.ofLp i - A.ofLp i) * y * f x) ^ 2  ⊢ (long)
  simp only [ds, Fin.sum_univ_three] at v; /-> v : y * f x ^ 2 * (y * ((x.ofLp 0 - A.ofLp 0) ^ 2 + (x.ofLp 1 - A.ofLp 1) ^ 2 + (x.ofLp 2 - A.ofLp 2) ^ 2)) ≤ y * f x ^ 2 * 1  ⊢ (long) -/ linarith [q 0, q 1, q 2]
lemma ds_ae (A) : ∀ᵐ x : Space, 0 < ds x A := (Measure.ae_ne vol A).mono fun x h => by rw [ds_eq]; have := sub_ne_zero.2 h; /-> this : x - A ≠ 0  ⊢ 0 < ‖x - A‖ ^ 2 -/ positivity
lemma hardy (n : Nice f) (s : HasCompactSupport f) (A) : ∃ r ≤ 4 * kin f f, HI vol (fun x => (ds x A)⁻¹ * (f x * f x)) r := by
  choose r a b using fun k : ℕ => hardy0 n s A (Nat.one_div_pos_of_nat (n := k))
  --> r : ℕ → ℝ;  a : ∀ (k : ℕ), r k ≤ 4 * kin f f
  --> b : ∀ (k : ℕ), HI vol (fun x => (ds x A + 1 / (↑k + 1))⁻¹ * (f x * f x)) (r k)
  have m : Measurable fun x => (ds x A)⁻¹ * (f x * f x) := by have := n.l.m; unfold ds; /-> this : Measurable f  ⊢ Measurable fun x => (∑ i, (x.ofLp i - A.ofLp i) ^ 2)⁻¹ * (f x * f x) -/ fun_prop
  have p : 0 ≤ᵐ[vol] fun x => (ds x A)⁻¹ * (f x * f x) := .of_forall fun x => mul_nonneg (inv_nonneg.2 (ds_nn _ _)) (mul_self_nonneg _)
  have : ∫⁻ x, ENNReal.ofReal ((ds x A)⁻¹ * (f x * f x)) ≤ .ofReal (4*kin f f) := by
    refine (lintegral_congr_ae ((ds_ae A).mono fun x h => ?_)).trans_le ((lintegral_liminf_le' (u := atTop) fun k => (b k).1.aemeasurable.ennreal_ofReal).trans ?_)
    --> x : Space;  h : 0 < ds x A
    --> ⊢ … = liminf (fun i => ENNReal.ofReal ((ds x A + 1 / (↑i + 1))⁻¹ * (f x * f x))) atTop
    · refine (ENNReal.tendsto_ofReal ((Tendsto.inv₀ ?_ h.ne').mul_const _)).liminf_eq.symm
      --> ⊢ Tendsto (fun i => ds x A + 1 / (↑i + 1)) atTop (𝓝 (ds x A))
      simpa using tendsto_one_div_add_atTop_nhds_zero_nat.const_add (ds x A)
    --> ⊢ liminf (fun i => ∫⁻ (a : Space), ENNReal.ofReal ((ds a A + 1 / (↑i + 1))⁻¹ * (f a * f a))) atTop ≤ ENNReal.ofReal (4 * kin f f)
    · refine liminf_le_of_frequently_le' (.of_forall fun k => ?_)
      --> k : ℕ
      --> ⊢ ∫⁻ (a : Space), ENNReal.ofReal ((ds a A + 1 / (↑k + 1))⁻¹ * (f a * f a)) ≤ ENNReal.ofReal (4 * kin f f)
      rw [← ofReal_integral_eq_lintegral_ofReal (b k).1 (.of_forall fun x => mul_nonneg (by have := ds_nn x A; positivity) (mul_self_nonneg _)), (b k).2]
      --> ⊢ ENNReal.ofReal (r k) ≤ ENNReal.ofReal (4 * kin f f)
      exact ENNReal.ofReal_le_ofReal (a k)
  refine ⟨_, ?_, .of ⟨m.aestronglyMeasurable, (hasFiniteIntegral_iff_ofReal p).2 (this.trans_lt ENNReal.ofReal_lt_top)⟩⟩
  --> ⊢ ∫ (x : Space), (ds x A)⁻¹ * (f x * f x) ≤ 4 * kin f f
  rw [integral_eq_lintegral_of_nonneg_ae p m.aestronglyMeasurable]
  --> ⊢ (∫⁻ (a : Space), ENNReal.ofReal ((ds a A)⁻¹ * (f a * f a))).toReal ≤ 4 * kin f f
  exact ENNReal.toReal_le_of_le_ofReal (by linarith [kin_nn f]) this
section
variable {X Y : Type} [MeasurableSpace X] [MeasurableSpace Y] {μ : Measure X} {ν : Measure Y} [IsProbabilityMeasure μ] [IsProbabilityMeasure ν]
lemma Bd.i {g : X → ℝ} (a : Bd g) : Integrable g μ := by simpa using a.im (integrable_const (μ := μ) 1)
def Po (μ : Measure X) (f g : X → ℝ) := ip μ f f ≤ ip μ f 1 * ip μ f 1 + ∫ x, g x ∂μ
lemma l21 : L2 μ 1 := (Bd.c 1).fin
lemma ip11 : ip μ 1 1 = 1 := by simp [ip]
lemma Po.prod {F g h : X × Y → ℝ} (b : Bd F) (bg : Bd g) (bh : Bd h) (p : ∀ y, Po μ (fun x => F (x,y)) fun x => g (x,y)) (q : ∀ x, Po ν (fun y => F (x,y)) fun y => h (x,y)) :
    Po (μ.prod ν) F fun z => g z + h z := by
  have l : L2 (μ.prod ν) F := b.fin
  have u := l.ct l21
  --> u : L2 μ (ct ν F 1)
  let V := fun y => ip μ (fun x => F (x,y)) 1
  have v : L2 ν V := (l.mp Measure.measurePreserving_swap).ct l21
  have H1 {k : X × Y → ℝ} (a : Bd k) : HI μ (fun x => ∫ y, k (x,y) ∂ν) (∫ z, k z ∂μ.prod ν) := ⟨a.i.integral_prod_left, (integral_prod _ a.i).symm⟩
  have H2 {k : X × Y → ℝ} (a : Bd k) : HI ν (fun y => ∫ x, k (x,y) ∂μ) (∫ z, k z ∂μ.prod ν) := ⟨a.i.integral_prod_right, (integral_prod_symm _ a.i).symm⟩
  have P : ip _ F F ≤ _ := (H2 (b.mul b)).le ((v.hi v).add (H2 bg)) p
  --> P : ip (μ.prod ν) F F ≤ ip ν V V + ∫ (z : X × Y), g z ∂μ.prod ν
  have Q : ip _ F F ≤ _ := (H1 (b.mul b)).le ((u.hi u).add (H1 bh)) q
  --> Q : ip (μ.prod ν) F F ≤ ip μ (ct ν F 1) (ct ν F 1) + ∫ (z : X × Y), h z ∂μ.prod ν
  have e {f k} (a : L2 μ f) (c : L2 ν k) := ip_ct l a c
  --> e : ∀ {f : X → ℝ} {k : Y → ℝ}, L2 μ f → L2 ν k → ip (μ.prod ν) F (tp f k) = ip μ (ct ν F k) f
  have e' {k} (c : L2 ν k) : ip μ (ct ν F k) 1 = ip ν V k := ip_ct' l l21 c
  have m : ip (μ.prod ν) F 1 = ip ν V 1 := by rw [← e' l21, ← e l21 l21]; /-> ⊢ ip (μ.prod ν) F 1 = ip (μ.prod ν) F (tp 1 1) -/ simp [ip, tp]
  have v' := v.sub ((l21 (μ := ν)).cm (ip ν V 1))
  --> v' : L2 ν fun x => V x - ip ν V 1 * 1 x
  have t1 := u.tp (l21 (μ := ν))
  --> t1 : L2 (μ.prod ν) (tp (ct ν F 1) 1)
  have t2 := (l21 (μ := μ)).tp v'
  --> t2 : L2 (μ.prod ν) (tp 1 fun x => V x - ip ν V 1 * 1 x)
  have := ip_am (t1.add t2) l
  --> this : (2 * ip (μ.prod ν) F fun x => tp (ct ν F 1) 1 x + tp 1 (fun x => V x - ip ν V 1 * 1 x) x) ≤ (ip (μ.prod ν) (fun x => tp (ct ν F 1) 1 x + tp 1 (fun x => V x - ip ν V 1 * 1 x) x) fun x => tp (ct ν F 1) 1 x + tp 1 (fun x => V x - ip ν V 1 * 1 x) x) + ip (μ.prod ν) F F
  rw [ip_add' t1 t2 l, ip_add t1 t2 (t1.add t2), ip_add' t1 t2 t1, ip_add' t1 t2 t2, e u l21, e l21 v', e' v'] at this
  --> this : 2 * (ip μ (ct ν F 1) (ct ν F 1) + ip ν V fun x => V x - ip ν V 1 * 1 x) ≤ ip (μ.prod ν) (tp (ct ν F 1) 1) (tp (ct ν F 1) 1) + ip (μ.prod ν) (tp (ct ν F 1) 1) (tp 1 fun x => V x - ip ν V 1 * 1 x) + (ip (μ.prod ν) (tp 1 fun x => V x - ip ν V 1 * 1 x) (tp (ct ν F 1) 1) + ip (μ.prod ν) (tp 1 fun x => V x - ip ν V 1 * 1 x) (tp 1 fun x => V x - ip ν V 1 * 1 x)) + ip (μ.prod ν) F F
  simp only [ip_tp, ip_sub v (l21.cm _) v', ip_sub v (l21.cm _) l21, ip_sub' v (l21.cm _) v, ip_sub' v (l21.cm _) l21, ip_cm, ip_cm', ip11, ip_comm 1 V] at this
  --> this : 2 * (ip μ (ct ν F 1) (ct ν F 1) + (ip ν V V - ip ν V 1 * ip ν V 1)) ≤ ip μ (ct ν F 1) (ct ν F 1) * 1 + ip μ (ct ν F 1) 1 * (ip ν V 1 - ip ν V 1 * 1) + (ip μ 1 (ct ν F 1) * (ip ν V 1 - ip ν V 1 * 1) + 1 * (ip ν V V - ip ν V 1 * ip ν V 1 - ip ν V 1 * (ip ν V 1 - ip ν V 1 * 1))) + ip (μ.prod ν) F F
  rw [Po, m, integral_add bg.i bh.i]; /-> ⊢ ip (μ.prod ν) F F ≤ ip ν V 1 * ip ν V 1 + (∫ (a : X × Y), g a ∂μ.prod ν + ∫ (a : X × Y), h a ∂μ.prod ν) -/ linarith
end
def gw (a A x : ℝ) := (√(π/a))⁻¹ * exp (-a*(x-A)^2)
lemma gw_nn (a A x) : 0 ≤ gw a A x := by unfold gw; positivity
@[fun_prop] lemma gw_m (a A) : Measurable (gw a A) := by unfold gw; fun_prop
def gm (a A : ℝ) : Measure ℝ := (vol).withDensity fun x => .ofReal (gw a A x)
lemma gm_i (a A) (f : ℝ → ℝ) : ∫ x, f x ∂gm a A = ∫ x, gw a A x * f x := by
  rw [gm, integral_withDensity_eq_integral_toReal_smul (by fun_prop) (by simp)]; /-> ⊢ ∫ (x : ℝ), (ENNReal.ofReal (gw a A x)).toReal • f x ∂vol = ∫ (x : ℝ), gw a A x * f x -/ simp [gw_nn]
lemma gw_i {a} (h : 0 < a) (A) : HI vol (gw a A) 1 := ((hi_mo h A A 0).cm (√(π/a))⁻¹).cg (by simp [gw]) (by simp only [mo]; /-> ⊢ 1 = (√(π / a))⁻¹ * (√(π / a) * 1) -/ field_simp)
lemma gm_p {a} (h : 0 < a) (A) : IsProbabilityMeasure (gm a A) := ⟨by
  rw [gm, withDensity_apply _ .univ, Measure.restrict_univ, ← ofReal_integral_eq_lintegral_ofReal (gw_i h A).1 (.of_forall (gw_nn a A)), (gw_i h A).2]; simp⟩
lemma po1 {a} (h : 0 < a) (A) {u v : ℝ → ℝ} (d : ∀ x, HasDerivAt u (v x) x) (c : Continuous v) (bu : Bd u) (bv : Bd v) : Po (gm a A) u fun x => (2*a)⁻¹ * (v x * v x) := by
  have := gm_p h A
  --> this : IsProbabilityMeasure (gm a A)
  let Q (x) := ∫ t in A..x, v t * v t
  have dQ (x) : HasDerivAt Q (v x * v x) x := ((c.mul c).integral_hasStrictDerivAt A x).hasDerivAt
  have cQ : Continuous Q := continuous_iff_continuousAt.2 fun x => (dQ x).continuousAt
  have Q0 : Q A = 0 := by simp [Q]
  have cs (x) : (u x - u A)*(u x - u A) ≤ (x-A) * Q x := by
    have m := monotone_of_hasDerivAt_nonneg (fun t => (((dQ t).const_mul ((x-A)^2)).fun_sub ((d t).const_mul (2*(x-A)*(u x-u A)))).fun_add ((hasDerivAt_id' t).const_mul ((u x-u A)^2)))
      (fun t => by simp only [Pi.zero_apply]; /-> t : ℝ  ⊢ 0 ≤ (x - A) ^ 2 * (v t * v t) - 2 * (x - A) * (u x - u A) * v t + (u x - u A) ^ 2 * 1 -/ nlinarith [sq_nonneg ((x-A)*v t-(u x-u A))])
    --> m : Monotone fun i => (x - A) ^ 2 * Q i - 2 * (x - A) * (u x - u A) * u i + (u x - u A) ^ 2 * i
    rcases lt_trichotomy x A with k|k|k
    --> k : x < A
    · have := m k.le; simp only [Q0] at this; /-> this : (x - A) ^ 2 * Q x - 2 * (x - A) * (u x - u A) * u x + (u x - u A) ^ 2 * x ≤ (x - A) ^ 2 * 0 - 2 * (x - A) * (u x - u A) * u A + (u x - u A) ^ 2 * A -/ exact le_of_mul_le_mul_left (by linarith) (sub_pos.2 k)
    --> k : x = A
    · simp [k]
    --> k : A < x
    · have := m k.le; simp only [Q0] at this; /-> this : (x - A) ^ 2 * 0 - 2 * (x - A) * (u x - u A) * u A + (u x - u A) ^ 2 * A ≤ (x - A) ^ 2 * Q x - 2 * (x - A) * (u x - u A) * u x + (u x - u A) ^ 2 * x -/ exact le_of_mul_le_mul_left (by linarith) (sub_pos.2 k)
  obtain ⟨C, hC⟩ := (bv.mul bv).2
  --> C : ℝ;  hC : ∀ (x : ℝ), |(fun x => v x * v x) x| ≤ C
  have iq (n : ℕ) : Integrable fun x => (x-A)^n * exp (-a*(x-A)^2) * Q x := by
    refine ((int_pg h A A (n+1)).norm.const_mul C).mono' (by fun_prop) (.of_forall fun x => ?_)
    --> x : ℝ
    --> ⊢ ‖(x - A) ^ n * rexp (-a * (x - A) ^ 2) * Q x‖ ≤ C * ‖(x - A) ^ (n + 1) * rexp (-a * (x - A) ^ 2)‖
    have : ‖Q x‖ ≤ C * |x-A| := intervalIntegral.norm_integral_le_of_norm_le_const fun t _ => hC t
    rw [norm_mul]; grw [this]; simp only [norm_eq_abs, abs_mul, abs_pow]; apply le_of_eq; /-> ⊢ |x - A| ^ n * |rexp (-a * (x - A) ^ 2)| * (C * |x - A|) = C * (|x - A| ^ (n + 1) * |rexp (-a * (x - A) ^ 2)|) -/ ring
  have W {g} (b : Bd g) : HI vol (fun x => g x * gw a A x) (∫ x, g x ∂gm a A) := ⟨b.im (gw_i h A).1, by simp only [gm_i, mul_comm]⟩
  have q := (HI.of (iq 1)).cm (√(π/a))⁻¹
  --> q : HI vol (fun x => (√(π / a))⁻¹ * ((x - A) ^ 1 * rexp (-a * (x - A) ^ 2) * Q x)) ((√(π / a))⁻¹ * ∫ (x : ℝ), (x - A) ^ 1 * rexp (-a * (x - A) ^ 2) * Q x)
  have k := (W ((Bd.c (2*a)⁻¹).mul (bv.mul bv))).sub q
  --> k : HI vol (fun x => (2 * a)⁻¹ * (v x * v x) * gw a A x - (√(π / a))⁻¹ * ((x - A) ^ 1 * rexp (-a * (x - A) ^ 2) * Q x)) (∫ (x : ℝ), (2 * a)⁻¹ * (v x * v x) ∂gm a A - (√(π / a))⁻¹ * ∫ (x : ℝ), (x - A) ^ 1 * rexp (-a * (x - A) ^ 2) * Q x)
  have z := integral_eq_zero_of_hasDerivAt_of_integrable (fun x => (((d_pg a A A x 0).fun_mul (dQ x)).const_mul ((2*a)⁻¹*(√(π/a))⁻¹)).congr_deriv (by simp only [gw]; push_cast; generalize exp _ = E; fs)) k.1 ((iq 0).const_mul _)
  --> z : ∫ (x : ℝ), (2 * a)⁻¹ * (v x * v x) * gw a A x - (√(π / a))⁻¹ * ((x - A) ^ 1 * rexp (-a * (x - A) ^ 2) * Q x) = 0
  rw [k.2] at z
  --> z : ∫ (x : ℝ), (2 * a)⁻¹ * (v x * v x) ∂gm a A - (√(π / a))⁻¹ * ∫ (x : ℝ), … * Q x = 0
  have bb := bu.sub ((Bd.c (u A)).mul (Bd.c 1 : Bd (1 : ℝ → ℝ)))
  --> bb : Bd fun x => u x - u A * 1
  have l : ip (gm a A) (fun x => u x - u A * (1:ℝ→ℝ) x) (fun x => u x - u A * (1:ℝ→ℝ) x) ≤ _ := (W (bb.mul bb)).le q fun x => by
    --> x : ℝ
    --> ⊢ (u x - u A * 1) * (u x - u A * 1) * gw a A x ≤ (√(π / a))⁻¹ * ((x - A) ^ 1 * rexp (-a * (x - A) ^ 2) * Q x)
    have := mul_le_mul_of_nonneg_right (cs x) (gw_nn a A x); simp only [gw, Pi.one_apply] at *; linarith
  --> l : (ip (gm a A) (fun x => u x - u A * 1 x) fun x => u x - u A * 1 x) ≤ (√(π / a))⁻¹ * ∫ (x : ℝ), (x - A) ^ 1 * rexp (-a * (x - A) ^ 2) * Q x
  rw [ip_ss bu.fin (l21.cm _)] at l; simp only [ip_cm, ip_cm', ip11, ip_comm 1 u] at l
  --> l : ip (gm a A) u u - 2 * (u A * ip (gm a A) u 1) + u A * (u A * 1) ≤ …
  unfold Po; /-> ⊢ ip (gm a A) u u ≤ ip (gm a A) u 1 * ip (gm a A) u 1 + ∫ (x : ℝ), (fun x => (2 * a)⁻¹ * (v x * v x)) x ∂gm a A -/ linarith [sq_nonneg (ip (gm a A) u 1 - u A)]
def m3 (p : ℝ × ℝ × ℝ) : Space := !₂[p.1, p.2.1, p.2.2]
lemma m3_mp : MeasurePreserving m3 vol vol := by
  have := (PiLp.volume_preserving_toLp (Fin 3)).comp ((volume_preserving_piFinSuccAbove (fun _ : Fin 3 => ℝ) 0).symm.comp ((MeasurePreserving.id (vol : Measure ℝ)).prod (volume_preserving_finTwoArrow ℝ).symm))
  --> this : MeasurePreserving (WithLp.toLp 2 ∘ ⇑(MeasurableEquiv.piFinSuccAbove (fun x => ℝ) 0).symm ∘ Prod.map id ⇑MeasurableEquiv.finTwoArrow.symm) (vol.prod vol) vol
  convert this using 1 <;> try rfl
  --> ⊢ m3 = WithLp.toLp 2 ∘ ⇑(MeasurableEquiv.piFinSuccAbove (fun x => ℝ) 0).symm ∘ Prod.map id ⇑MeasurableEquiv.finTwoArrow.symm
  ext p i; /-> p : ℝ × ℝ × ℝ;  i : Fin 3  ⊢ (m3 p).ofLp i = ((WithLp.toLp 2 ∘ …) p).ofLp i -/ fin_cases i <;> rfl
def gs (f : Space → ℝ) (x : Space) := ∑ i, pd i f x * pd i f x
lemma Nice.gs (n : Nice f) : HI vol (gs f) (kin f f) := .sum _ fun i _ => (n.dl i).hi (n.dl i)
lemma poinc {a} (h : 0 < a) (A) (n : Nice f) : ∫ x, Ex a A x * (f x * f x) ≤ ip vol (Ex a A) f ^ 2 / √(π/a)^3 + (2*a)⁻¹ * ∫ x, Ex a A x * gs f x := by
  have := gm_p h
  --> this : ∀ (A : ℝ), IsProbabilityMeasure (gm a A)
  let g (i) (x) := (2*a)⁻¹ * (pd i f x * pd i f x)
  have bg (i) : Bd (g i) := (Bd.c _).mul ((n.db i).mul (n.db i))
  have m := m3_mp.measurable
  --> m : Measurable m3
  have o (i) (e : ℝ → Space) (he : ∀ t, e t = e 0 + t • ee i) : Po (gm a (A i)) (fun t => f (e t)) fun t => g i (e t) := by
    rw [funext he]
    --> ⊢ Po (gm a (A.ofLp i)) (fun t => f ((fun x => e 0 + x • ee i) t)) fun t => g i ((fun x => e 0 + x • ee i) t)
    exact po1 h _ (pd_line n.d i _) ((pd_cont n.c i).comp (by fun_prop)) (n.b.comp (by fun_prop)) ((n.db i).comp (by fun_prop))
  have P := Po.prod (n.b.comp m) ((bg 0).comp m) (((bg 1).add (bg 2)).comp m) (fun y => o 0 (fun t => m3 (t,y)) fun t => by ext i; fin_cases i <;> simp [m3]) fun x =>
    have m' : Measurable fun y => m3 (x,y) := by fun_prop
    Po.prod (n.b.comp m') ((bg 1).comp m') ((bg 2).comp m') (fun y => o 1 (fun t => m3 (x,t,y)) fun t => by ext i; fin_cases i <;> simp [m3]) (fun y => o 2 (fun t => m3 (x,y,t)) fun t => by ext i; /-> x : ℝ;  m' : Measurable fun y => m3 (x, y);  y t : ℝ;  i : Fin 3  ⊢ (m3 (x, y, t)).ofLp i = (m3 (x, y, 0) + t • ee 2).ofLp i -/ fin_cases i <;> simp [m3])
  --> P : Po ((gm a (A.ofLp 0)).prod ((gm a (A.ofLp 1)).prod (gm a (A.ofLp 2)))) (fun y => f (m3 y)) fun z => g 0 (m3 z) + (g 1 (m3 z) + g 2 (m3 z))
  have E {u : Space → ℝ} (b : Bd u) : ∫ p, u (m3 p) ∂(gm a (A 0)).prod ((gm a (A 1)).prod (gm a (A 2))) = (√(π/a)^3)⁻¹ * ∫ x, Ex a A x * u x := by
    unfold gm
    --> ⊢ ∫ (p : ℝ × ℝ × ℝ), u (m3 p) ∂(vol.withDensity fun x => ENNReal.ofReal (gw a (A.ofLp 0) x)).prod ((vol.withDensity fun x => ENNReal.ofReal (gw a (A.ofLp 1) x)).prod (vol.withDensity fun x => ENNReal.ofReal (gw a (A.ofLp 2) x))) = …
    rw [prod_withDensity (by fun_prop) (by fun_prop), prod_withDensity (by fun_prop) (by fun_prop), integral_withDensity_eq_integral_toReal_smul (by fun_prop) (.of_forall fun _ => by finiteness), ← int_mp m3_mp ((Ex_bd h.le A).mul b).1.aestronglyMeasurable, ← integral_const_mul]
    --> ⊢ ∫ (x : ℝ × ℝ × ℝ), (ENNReal.ofReal (gw a (A.ofLp 0) x.1) * (ENNReal.ofReal (gw a (A.ofLp 1) x.2.1) * ENNReal.ofReal (gw a (A.ofLp 2) x.2.2))).toReal • u (m3 x) ∂vol.prod (vol.prod vol) = ∫ (a_1 : ℝ × ℝ × ℝ), (√(π / a) ^ 3)⁻¹ * (Ex a A (m3 a_1) * u (m3 a_1))
    congr 1; ext p; simp only [ENNReal.toReal_mul, ENNReal.toReal_ofReal (gw_nn _ _ _)]; simp [gw, Ex_pr, Fin.prod_univ_three, m3]; /-> p : ℝ × ℝ × ℝ  ⊢ (√(π / a))⁻¹ * rexp (-(a * (p.1 - A.ofLp 0) ^ 2)) * ((√(π / a))⁻¹ * rexp (-(a * (p.2.1 - A.ofLp 1) ^ 2)) * ((√(π / a))⁻¹ * rexp (-(a * (p.2.2 - A.ofLp 2) ^ 2)))) * u !₂[p.1, p.2.1, p.2.2] = (√(π / a) ^ 3)⁻¹ * (rexp (-(a * (p.1 - A.ofLp 0) ^ 2)) * rexp (-(a * (p.2.1 - A.ofLp 1) ^ 2)) * rexp (-(a * (p.2.2 - A.ofLp 2) ^ 2)) * u !₂[p.1, p.2.1, p.2.2]) -/ ring
  simp only [Po, ip, Pi.one_apply, mul_one] at P
  --> P : ∫ (x : ℝ × ℝ × ℝ), f (m3 x) * f (m3 x) ∂(gm a (A.ofLp 0)).prod … ≤ (∫ (x : ℝ × ℝ × ℝ), f (m3 x) ∂(gm a (A.ofLp 0)).prod ((gm a (A.ofLp 1)).prod (gm a (A.ofLp 2)))) * ∫ (x : ℝ × ℝ × ℝ), f (m3 x) ∂(gm a (A.ofLp 0)).prod ((gm a (A.ofLp 1)).prod (gm a (A.ofLp 2))) + ∫ (x : ℝ × ℝ × ℝ), g 0 (m3 x) + (g 1 (m3 x) + g 2 (m3 x)) ∂(gm a (A.ofLp 0)).prod ((gm a (A.ofLp 1)).prod (gm a (A.ofLp 2)))
  rw [E (n.b.mul n.b), E n.b, E ((bg 0).add ((bg 1).add (bg 2)))] at P
  --> P : (√(π / a) ^ 3)⁻¹ * ∫ (x : Space), Ex a A x * (f x * f x) ≤ ((√(π / a) ^ 3)⁻¹ * ∫ (x : Space), Ex a A x * f x) * ((√(π / a) ^ 3)⁻¹ * ∫ (x : Space), Ex a A x * f x) + (√(π / a) ^ 3)⁻¹ * ∫ (x : Space), Ex a A x * (g 0 x + (g 1 x + g 2 x))
  have e (x) : Ex a A x * (g 0 x + (g 1 x + g 2 x)) = (2*a)⁻¹ * (Ex a A x * gs f x) := by simp only [g, gs, Fin.sum_univ_three]; /-> ⊢ Ex a A x * ((2 * a)⁻¹ * (pd 0 f x * pd 0 f x) + ((2 * a)⁻¹ * (pd 1 f x * pd 1 f x) + (2 * a)⁻¹ * (pd 2 f x * pd 2 f x))) = (2 * a)⁻¹ * (Ex a A x * (pd 0 f x * pd 0 f x + pd 1 f x * pd 1 f x + pd 2 f x * pd 2 f x)) -/ ring
  simp only [e, integral_const_mul] at P
  --> P : … ≤ … + (√(π / a) ^ 3)⁻¹ * ((2 * a)⁻¹ * ∫ (a_1 : Space), Ex a A a_1 * gs f a_1)
  refine le_of_mul_le_mul_left (P.trans_eq ?_) (by positivity)
  --> ⊢ ((√(π / a) ^ 3)⁻¹ * ∫ (x : Space), Ex a A x * f x) * ((√(π / a) ^ 3)⁻¹ * ∫ (x : Space), Ex a A x * f x) + (√(π / a) ^ 3)⁻¹ * ((2 * a)⁻¹ * ∫ (a_1 : Space), Ex a A a_1 * gs f a_1) = (√(π / a) ^ 3)⁻¹ * (… + …)
  unfold ip; /-> ⊢ … = (√(π / a) ^ 3)⁻¹ * ((∫ (x : Space), Ex a A x * f x) ^ 2 / √(π / a) ^ 3 + …) -/ ring
lemma Ph_c (s) : Continuous (Ph s) := continuous_iff_continuousAt.2 fun x => (Ph_d s x).continuousAt
lemma cou_d {σ} (h : 0 < σ) (s) : HasDerivAt (cou · s) (-π * nn σ s) σ := by
  refine (((Ph_d s _).comp σ ((hasDerivAt_sqrt h.ne').fun_inv (by positivity))).const_mul (2/√π)).congr_deriv ?_
  --> ⊢ 2 / √π * (rexp (-s * (√σ)⁻¹ ^ 2) * (-(1 / (2 * √σ)) / √σ ^ 2)) = -π * nn σ s
  rw [nn, show -s*(√σ)⁻¹^2 = -s/σ by rw [inv_pow, sq_sqrt h.le]; ring, sqrt_mul pi_pos.le]
  --> ⊢ 2 / √π * (rexp (-s / σ) * (-(1 / (2 * √σ)) / √σ ^ 2)) = -π * (rexp (-s / σ) / (√π * √σ) ^ 3)
  field_simp; /-> ⊢ -√π ^ 2 = -π -/ rw [sq_sqrt pi_pos.le]
lemma cou_t (s) : Tendsto (cou · s) atTop (𝓝 0) := by
  simpa [Ph, cou] using (((Ph_c s).tendsto 0).comp tendsto_sqrt_atTop.inv_tendsto_atTop).const_mul (2/√π)
lemma cou_of {X : Type} [MeasurableSpace X] {μ : Measure X} [SFinite μ] {f r : X → ℝ} (mf : Measurable f) (mr : Measurable r) (pf : ∀ x, 0 ≤ f x) (pr : ∀ x, 0 ≤ r x) {σ s} (h : 0 < σ)
    (H : ∀ t > 0, HI μ (fun x => f x * exp (-t * r x^2)) (√(π/t)^3 * nn (σ+1/t) s)) : HI μ (fun x => (r x)⁻¹ * f x) (cou σ s) := by
  let F (t : ℝ) := 2/√π * Ph s (t/√(σ*t^2+1))
  have Fe (t) (p : 0 < t) : F t = cou (σ+(t^2)⁻¹) s := by
    rw [show σ+(t^2)⁻¹ = (σ*t^2+1)/t^2 by fs, cou, sqrt_div (by positivity), sqrt_sq p.le, inv_div]
  have Fc : Continuous F := continuous_const.mul ((Ph_c s).comp (continuous_id.div (by fun_prop) fun t => by positivity))
  have Fd (t) (p : t ∈ Set.Ioi 0) : HasDerivAt F (∫ x, 2/√π * (f x * exp (-t^2 * r x^2)) ∂μ) t := by
    have p : 0 < t := p
    rw [((H (t^2) (by positivity)).cm _).2]
    --> ⊢ HasDerivAt F (2 / √π * (√(π / t ^ 2) ^ 3 * nn (σ + 1 / t ^ 2) s)) t
    refine (((cou_d (σ := σ+(t^2)⁻¹) (by positivity) s).comp t (((hasDerivAt_pow 2 t).fun_inv (by positivity)).const_add σ)).congr_of_eventuallyEq ((lt_mem_nhds p).mono Fe)).congr_deriv ?_
    --> ⊢ -π * nn (σ + (t ^ 2)⁻¹) s * (-(↑2 * t ^ (2 - 1)) / (t ^ 2) ^ 2) = 2 / √π * …
    rw [sqrt_div pi_pos.le, sqrt_sq p.le, one_div]; norm_num; field_simp; rw [sq_sqrt pi_pos.le]; /-> ⊢ π * nn ((σ * t ^ 2 + 1) / t ^ 2) s = nn ((σ * t ^ 2 + 1) / t ^ 2) s * π -/ ring
  have Ft : Tendsto F atTop (𝓝 (cou σ s)) := ((cou_d h s).continuousAt.tendsto.comp (by simpa using (tendsto_pow_atTop (α := ℝ) two_ne_zero).inv_tendsto_atTop.const_add σ)).congr' ((eventually_gt_atTop 0).mono fun t p => (Fe t p).symm)
  have p (t : ℝ) (x) : 0 ≤ 2/√π * (f x * exp (-t^2 * r x^2)) := by have := pf x; /-> this : 0 ≤ f x -/ positivity
  have i := integrableOn_Ioi_deriv_of_nonneg Fc.continuousWithinAt Fd (fun t _ => integral_nonneg (p t)) Ft
  --> i : IntegrableOn (fun x => ∫ (x_1 : X), 2 / √π * (f x_1 * rexp (-x ^ 2 * r x_1 ^ 2)) ∂μ) (Set.Ioi 0) vol
  have I : Integrable (uncurry fun (t : ℝ) x => 2/√π * (f x * exp (-t^2 * r x^2))) (((vol).restrict (Set.Ioi 0)).prod μ) :=
    (integrable_prod_iff (Measurable.aestronglyMeasurable (by unfold uncurry; fun_prop))).2 ⟨(ae_restrict_mem measurableSet_Ioi).mono fun t q => ((H (t^2) (pow_pos q 2)).cm _).1, by simp only [uncurry, norm_of_nonneg (p _ _)]; /-> ⊢ Integrable (fun x => ∫ (y : X), 2 / √π * (f y * rexp (-x ^ 2 * r y ^ 2)) ∂μ) (vol.restrict (Set.Ioi 0)) -/ exact i⟩
  refine (HI.of I.integral_prod_right).cg (fun x => ?_) ?_
  --> x : X
  --> ⊢ (r x)⁻¹ * f x = ∫ (x_1 : ℝ) in Set.Ioi 0, uncurry (fun t x => 2 / √π * (f x * rexp (-t ^ 2 * r x ^ 2))) (x_1, x)
  · simp only [uncurry, integral_const_mul, show ∀ t : ℝ, -t^2*r x^2 = -r x^2*t^2 from fun _ => by ring, integral_gaussian_Ioi, sqrt_div pi_pos.le, sqrt_sq (pr x)]; /-> ⊢ (r x)⁻¹ * f x = 2 / √π * (f x * (√π / r x / 2)) -/ field_simp
  --> ⊢ cou σ s = ∫ (x : X), ∫ (x_1 : ℝ) in Set.Ioi 0, uncurry (fun t x => 2 / √π * (f x * rexp (-t ^ 2 * r x ^ 2))) (x_1, x) ∂μ
  · simp only [uncurry]; rw [← integral_integral_swap I, integral_Ioi_of_hasDerivAt_of_tendsto Fc.continuousWithinAt Fd i Ft]; /-> ⊢ cou σ s = cou σ s - F 0 -/ simp [F, Ph]
lemma NG_nn (σ A x) : 0 ≤ NG σ A x := by unfold NG nn; /-> ⊢ 0 ≤ rexp (-ds x A / σ) / √(π * σ) ^ 3 -/ positivity
lemma NG_Ex {σ t} (h : 0 < σ) (p : 0 < t) (A B) : HI vol (fun x => NG σ A x * Ex t B x) (√(π/t)^3 * nn (σ+1/t) (ds A B)) := by
  rw [← ip_NG h (by positivity), Ex_NG p, ← ip_cm']; /-> ⊢ HI vol (fun x => NG σ A x * (fun x => √(π / t) ^ 3 * NG (1 / t) B x) x) (ip vol (NG σ A) fun x => √(π / t) ^ 3 * NG (1 / t) B x) -/ exact (NG_n h A).l.hi ((NG_n (by positivity) B).l.cm _)
lemma NG_1 {σ} (h : 0 < σ) (A) : HI vol (NG σ A) 1 := by
  refine ((hi_pr fun i => gw_i (inv_pos.2 h) (A i))).cg (fun x => ?_) (by simp)
  --> x : Space  ⊢ NG σ A x = ∏ i, gw σ⁻¹ (A.ofLp i) (x.ofLp i)
  simp only [NG_eq, G0, Ex_pr, gw, Fin.prod_univ_three, div_inv_eq_mul]; /-> ⊢ (√(π * σ) ^ 3)⁻¹ * (rexp (-σ⁻¹ * (x.ofLp 0 - A.ofLp 0) ^ 2) * rexp (-σ⁻¹ * (x.ofLp 1 - A.ofLp 1) ^ 2) * rexp (-σ⁻¹ * (x.ofLp 2 - A.ofLp 2) ^ 2)) = (√(π * σ))⁻¹ * rexp (-σ⁻¹ * (x.ofLp 0 - A.ofLp 0) ^ 2) * ((√(π * σ))⁻¹ * rexp (-σ⁻¹ * (x.ofLp 1 - A.ofLp 1) ^ 2)) * ((√(π * σ))⁻¹ * rexp (-σ⁻¹ * (x.ofLp 2 - A.ofLp 2) ^ 2)) -/ ring
lemma cou1 {σ} (h : 0 < σ) (A B) : HI vol (fun x => ‖x-B‖⁻¹ * NG σ A x) (cou σ (ds A B)) :=
  cou_of (NG_n h A).l.m (by fun_prop) (NG_nn σ A) (fun _ => norm_nonneg _) h fun t p => (NG_Ex h p A B).cg (by simp [Ex, ds_eq]) rfl
def Gm (t : ℝ) (p : Space × Space) := Ex t p.1 p.2
lemma Gm_bd {t} (h : 0 ≤ t) : Bd (Gm t) := ⟨by unfold Gm Ex ds; fun_prop, 1, fun x => by rw [Gm, abs_of_pos (Ex_pos _ _ _)]; /-> ⊢ Ex t x.1 x.2 ≤ 1 -/ exact Ex_le h _ _⟩
lemma hi_2 {t r} {f g k : Space → ℝ} (h : 0 ≤ t) (a : Integrable f) (b : Integrable g) (c : ∀ x, ∫ y, g y * Ex t x y = k x) (d : ∫ x, f x * k x = r) : HI vol (fun p => Gm t p * (f p.1 * g p.2)) r := by
  have i := (Gm_bd h).im (a.mul_prod b)
  --> i : Integrable (fun x => Gm t x * (f x.1 * g x.2)) (vol.prod vol)
  refine ⟨i, (integral_prod _ i).trans (Eq.trans ?_ d)⟩
  --> ⊢ ∫ (x : Space), ∫ (y : Space), Gm t (x, y) * (f (x, y).1 * g (x, y).2) ∂vol = ∫ (x : Space), f x * k x
  simp only [← c, ← integral_const_mul, Gm]; congr 1; ext; congr 1; ext; /-> x✝¹ x✝ : Space  ⊢ Ex t x✝¹ x✝ * (f x✝¹ * g x✝) = f x✝¹ * (g x✝ * Ex t x✝¹ x✝) -/ ring
lemma cou2 {σ τ} (h : 0 < σ) (h' : 0 < τ) (A B) : HI vol (fun p : Space × Space => ‖p.1-p.2‖⁻¹ * tp (NG σ A) (NG τ B) p) (cou (σ+τ) (ds A B)) :=
  cou_of (Lt (NG_n h A).l (NG_n h' B).l).m (by fun_prop) (fun _ => mul_nonneg (NG_nn _ _ _) (NG_nn _ _ _)) (fun _ => norm_nonneg _) (by positivity) fun t p =>
    (hi_2 p.le (NG_1 h A).1 (NG_1 h' B).1 (fun x => (NG_Ex h' p B x).2) rfl).cg (fun z => by simp only [Gm, Ex, ds_eq, tp, norm_sub_rev z.1]; ring) (by
      --> ⊢ √(π / t) ^ 3 * nn (σ + τ + 1 / t) (ds A B) = ∫ (x : Space), NG σ A x * (√(π / t) ^ 3 * nn (τ + 1 / t) (ds B x))
      rw [add_assoc, ← ip_NG h (by positivity), ← ip_cm']; simp only [ds_comm B]; /-> ⊢ (ip vol (NG σ A) fun x => √(π / t) ^ 3 * NG (τ + 1 / t) B x) = ∫ (x : Space), NG σ A x * (√(π / t) ^ 3 * nn (τ + 1 / t) (ds x B)) -/ rfl)
lemma NG_d {σ} (h : 0 < σ) (A x) : HasDerivAt (NG · A x) (-4⁻¹ * ((√(π*σ)^3)⁻¹ * LG σ⁻¹ A 0 x)) σ := by
  have t := hasDerivAt_id' σ
  --> t : HasDerivAt (fun x => x) 1 σ
  refine ((((hasDerivAt_const σ (-ds x A)).fun_div t h.ne').exp).fun_div (((t.const_mul π).sqrt (by positivity)).fun_pow 3) (by positivity)).congr_deriv ?_
  --> ⊢ (rexp (-ds x A / σ) * ((0 * σ - -ds x A * 1) / σ ^ 2) * √(π * σ) ^ 3 - rexp (-ds x A / σ) * (↑3 * √(π * σ) ^ (3 - 1) * (π * 1 / (2 * √(π * σ))))) / (√(π * σ) ^ 3) ^ 2 = -4⁻¹ * ((√(π * σ) ^ 3)⁻¹ * LG σ⁻¹ A 0 x)
  have : LG σ⁻¹ A 0 x = (6/σ-4*ds x A/σ^2) * Ex σ⁻¹ A x := by
    simp [LG, lc, sum_product, sum_range_succ, lco, Fin.sum_univ_three, G_eq, Fin.prod_univ_three, ds]; /-> ⊢ -(4 * σ⁻¹ * σ⁻¹ * ((x.ofLp 0 - A.ofLp 0) ^ 2 * Ex σ⁻¹ A x)) + σ⁻¹ * 2 * Ex σ⁻¹ A x + (-(4 * σ⁻¹ * σ⁻¹ * ((x.ofLp 1 - A.ofLp 1) ^ 2 * Ex σ⁻¹ A x)) + σ⁻¹ * 2 * Ex σ⁻¹ A x) + (-(4 * σ⁻¹ * σ⁻¹ * ((x.ofLp 2 - A.ofLp 2) ^ 2 * Ex σ⁻¹ A x)) + σ⁻¹ * 2 * Ex σ⁻¹ A x) = (6 / σ - 4 * ((x.ofLp 0 - A.ofLp 0) ^ 2 + (x.ofLp 1 - A.ofLp 1) ^ 2 + (x.ofLp 2 - A.ofLp 2) ^ 2) / σ ^ 2) * Ex σ⁻¹ A x -/ ring
  rw [this, Ex, show -σ⁻¹ * ds x A = -ds x A/σ by ring]
  --> ⊢ … = -4⁻¹ * ((√(π * σ) ^ 3)⁻¹ * ((6 / σ - 4 * ds x A / σ ^ 2) * rexp (-ds x A / σ)))
  have q : π = √(π*σ)^2/σ := by rw [sq_sqrt (by positivity)]; /-> ⊢ π = π * σ / σ -/ fs
  have : 0 < √(π*σ) := by positivity
  generalize √(π*σ) = y at *; generalize exp _ = E; rw [q]; norm_num; /-> y : ℝ;  q : π = y ^ 2 / σ;  this : 0 < y;  E : ℝ  ⊢ (E * (ds x A / σ ^ 2) * y ^ 3 - E * (3 * y ^ 2 * (y ^ 2 / σ / (2 * y)))) / (y ^ 3) ^ 2 = -(1 / 4 * ((y ^ 3)⁻¹ * ((6 / σ - 4 * ds x A / σ ^ 2) * E))) -/ fs
abbrev mT (T : ℝ) : Measure ℝ := (vol).restrict (Set.Icc 0 T)
lemma fam {σ} (h : 0 < σ) (T : ℝ) (A k) (c : ℝ → ℝ) (cc : Continuous c) : L2 ((vol).prod (mT T)) fun p : Space × ℝ => (√(π*(σ+p.2))^3)⁻¹ * (c (σ+p.2)⁻¹ * G (σ+p.2)⁻¹ A k p.1) := by
  have m : Measurable fun p : Space × ℝ => (√(π*(σ+p.2))^3)⁻¹ * (c (σ+p.2)⁻¹ * G (σ+p.2)⁻¹ A k p.1) := by unfold G g1; /-> ⊢ Measurable fun p => (√(π * (σ + p.2)) ^ 3)⁻¹ * (c (σ + p.2)⁻¹ * ∏ i, (p.1.ofLp i - A.ofLp i) ^ k i * rexp (-(σ + p.2)⁻¹ * (p.1.ofLp i - A.ofLp i) ^ 2)) -/ fun_prop
  obtain ⟨C, hC⟩ := (isCompact_Icc (a := 0) (b := T)).exists_bound_of_continuousOn (f := fun t => (√(π*(σ+t))^3)⁻¹ * c (σ+t)⁻¹) fun t q => by
    --> t : ℝ;  q : t ∈ Set.Icc 0 T
    --> ⊢ ContinuousWithinAt (fun t => (√(π * (σ + t)) ^ 3)⁻¹ * c (σ + t)⁻¹) (Set.Icc 0 T) t
    have := q.1
    --> this : 0 ≤ t
    exact ContinuousAt.continuousWithinAt (by fun_prop (disch := positivity))
  --> C : ℝ;  hC : ∀ x ∈ Set.Icc 0 T, ‖(√(π * (σ + x)) ^ 3)⁻¹ * c (σ + x)⁻¹‖ ≤ C
  refine ⟨m, ((G_l2 (a := (σ+|T|)⁻¹) (by positivity) A k).l.comp_fst (mT T)).of_le_mul (c := C) m.aestronglyMeasurable ?_⟩
  --> ⊢ ∀ᵐ (x : Space × ℝ) ∂vol.prod (mT T), ‖(√(π * (σ + x.2)) ^ 3)⁻¹ * (c (σ + x.2)⁻¹ * G (σ + x.2)⁻¹ A k x.1)‖ ≤ C * ‖G (σ + |T|)⁻¹ A k x.1‖
  filter_upwards [Measure.quasiMeasurePreserving_snd.ae (ae_restrict_mem measurableSet_Icc)] with p q
  --> p : Space × ℝ;  q : p.2 ∈ Set.Icc 0 T
  --> ⊢ ‖(√(π * (σ + p.2)) ^ 3)⁻¹ * (c (σ + p.2)⁻¹ * G (σ + p.2)⁻¹ A k p.1)‖ ≤ C * ‖G (σ + |T|)⁻¹ A k p.1‖
  rw [← mul_assoc, norm_mul]; refine mul_le_mul (hC _ q) ?_ (norm_nonneg _) ((norm_nonneg _).trans (hC _ q))
  --> ⊢ ‖G (σ + p.2)⁻¹ A k p.1‖ ≤ ‖G (σ + |T|)⁻¹ A k p.1‖
  have := q.1; have := q.2.trans (le_abs_self T); have := ds_nn p.1 A
  --> this✝¹ : 0 ≤ p.2;  this✝ : p.2 ≤ |T|;  this : 0 ≤ ds p.1 A
  simp only [G_eq, norm_mul, Ex, norm_eq_abs, abs_exp]; /-> ⊢ |∏ x, (p.1.ofLp x - A.ofLp x) ^ k x| * rexp (-(σ + p.2)⁻¹ * ds p.1 A) ≤ |∏ x, (p.1.ofLp x - A.ofLp x) ^ k x| * rexp (-(σ + |T|)⁻¹ * ds p.1 A) -/ gcongr
lemma ftc {T} (h : 0 ≤ T) {u v : ℝ → ℝ} (d : ∀ t, 0 ≤ t → HasDerivAt u (v t) t) (c : ∀ t, 0 ≤ t → ContinuousAt v t) : HI (mT T) v (u T - u 0) := by
  have k : ContinuousOn v (Set.Icc 0 T) := fun t q => (c t q.1).continuousWithinAt
  refine ⟨k.integrableOn_Icc, ?_⟩
  --> ⊢ ∫ (x : ℝ), v x ∂mT T = u T - u 0
  rw [integral_Icc_eq_integral_Ioc, ← intervalIntegral.integral_of_le h]
  --> ⊢ ∫ (x : ℝ) in 0..T, v x = u T - u 0
  exact intervalIntegral.integral_eq_sub_of_hasDerivAt (fun t q => d t (Set.uIcc_of_le h ▸ q).1) (k.intervalIntegrable_of_Icc h)
lemma ct1 {T} {F : Space × ℝ → ℝ} (l : L2 ((vol).prod (mT T)) F) (a : L2 vol f) : HI (mT T) (fun t => ip vol (fun x => F (x,t)) f) (ip vol (ct (mT T) F 1) f) :=
  (((l.mp Measure.measurePreserving_swap).ct a).hi (Bd.c 1).fin).cg (fun _ => (mul_one _).symm) (ip_ct' l a (Bd.c 1).fin)
def Yf (T σ : ℝ) (A : Space) (i : Fin 3) := ct (mT T) (fun p : Space × ℝ => pd i (NG (σ+p.2) A) p.1) 1
lemma pd_NG (σ A i x) : pd i (NG σ A) x = (√(π*σ)^3)⁻¹ * (-2*σ⁻¹ * G σ⁻¹ A (update 0 i 1) x) := by
  rw [NG_eq, pd, fderiv_const_mul (G_df _ _ _ x)]; change _ * pd i _ x = _; /-> ⊢ (√(π * σ) ^ 3)⁻¹ * pd i (G σ⁻¹ A 0) x = (√(π * σ) ^ 3)⁻¹ * (-2 * σ⁻¹ * G σ⁻¹ A (update 0 i 1) x) -/ simp [pd_G]
lemma Yl0 {σ} (h : 0 < σ) (T A i) : L2 ((vol).prod (mT T)) fun p : Space × ℝ => pd i (NG (σ+p.2) A) p.1 := by
  simp only [pd_NG]; /-> ⊢ L2 (vol.prod (mT T)) fun p => (√(π * (σ + p.2)) ^ 3)⁻¹ * (-2 * (σ + p.2)⁻¹ * G (σ + p.2)⁻¹ A (update 0 i 1) p.1) -/ exact fam h T A _ (fun a => -2*a) (by fun_prop)
lemma Yl {σ} (h : 0 < σ) (T A i) : L2 vol (Yf T σ A i) := (Yl0 h T A i).ct (Bd.c 1).fin
lemma HI.eqT {T u v r s} (a : HI (mT T) u r) (b : HI (mT T) v s) (h : ∀ t, 0 ≤ t → u t = v t) : r = s := by
  rw [← a.2, ← b.2]; /-> ⊢ ∫ (x : ℝ), u x ∂mT T = ∫ (x : ℝ), v x ∂mT T -/ exact setIntegral_congr_fun measurableSet_Icc fun t q => h t q.1
lemma Y1 {σ T} (h : 0 < σ) (hT : 0 ≤ T) (A) (n : Nice f) : ∑ i, ip vol (Yf T σ A i) (pd i f) = 4 * (ip vol (NG σ A) f - ip vol (NG (σ+T) A) f) := by
  have cl (k s) : Continuous (lco · k s) := by unfold lco; /-> ⊢ Continuous fun x => if s = 0 then -4 * x * x else if s = 1 then x * (4 * ↑k + 2) else -(↑k * ↑(k - 1)) -/ split_ifs <;> fun_prop
  have l : L2 ((vol).prod (mT T)) fun p : Space × ℝ => (√(π*(σ+p.2))^3)⁻¹ * LG (σ+p.2)⁻¹ A 0 p.1 := by
    simp only [LG, lc, mul_sum]; /-> ⊢ L2 (vol.prod (mT T)) fun p => ∑ i ∈ univ ×ˢ range 3, (√(π * (σ + p.2)) ^ 3)⁻¹ * (lco (σ + p.2)⁻¹ (0 i.1) i.2 * G (σ + p.2)⁻¹ A (update 0 i.1 (0 i.1 + 2 - 2 * i.2)) p.1) -/ exact .sum fun p _ => fam h T A _ _ (cl _ _)
  rw [(HI.sum univ fun i _ => ct1 (Yl0 h T A i) (n.dl i) : HI _ _ (∑ i, ip vol (Yf T σ A i) (pd i f))).eqT (ct1 l n.l) (fun t q => ?_), ← ip_sub (NG_n h A).l (NG_n (by positivity) A).l n.l, ← ip_cm]
  --> ⊢ ip vol (ct (mT T) (fun p => (√(π * (σ + p.2)) ^ 3)⁻¹ * LG (σ + p.2)⁻¹ A 0 p.1) 1) f = ip vol (fun x => 4 * (NG σ A x - NG (σ + T) A x)) f
  · congr 1; ext x
    --> x : Space
    --> ⊢ ct (mT T) (fun p => (√(π * (σ + p.2)) ^ 3)⁻¹ * LG (σ + p.2)⁻¹ A 0 p.1) 1 x = 4 * (NG σ A x - NG (σ + T) A x)
    have cL : Continuous (LG · A 0 x) := by unfold LG lc G g1; /-> ⊢ Continuous fun x_1 => ∑ i ∈ univ ×ˢ range 3, (fun p => lco x_1 (0 p.1) p.2) i * (fun p x => ∏ i, (x.ofLp i - A.ofLp i) ^ update 0 p.1 (0 p.1 + 2 - 2 * p.2) i * rexp (-x_1 * (x.ofLp i - A.ofLp i) ^ 2)) i x -/ exact continuous_finset_sum _ fun p _ => (cl _ _).mul (by fun_prop)
    exact (((ftc hT (fun t q => (NG_d (σ := σ+t) (by positivity) A x).comp_const_add σ t) fun t q => continuousAt_const.mul (.mul (by fun_prop (disch := positivity)) (cL.continuousAt.comp (f := fun t => (σ+t)⁻¹) (by fun_prop (disch := positivity))))).cm (-4)).cg (fun t => by simp only [Pi.one_apply]; ring) (by rw [add_zero]; ring)).2
  --> t : ℝ;  q : 0 ≤ t
  --> ⊢ ∑ i, ip vol (fun x => pd i (NG (σ + (x, t).2) A) (x, t).1) (pd i f) = ip vol (fun x => (√(π * (σ + (x, t).2)) ^ 3)⁻¹ * LG (σ + (x, t).2)⁻¹ A 0 (x, t).1) f
  · have p : 0 < (σ+t)⁻¹ := by positivity
    simp only [NG_eq, pd_cm (G_n p _ _), ip_cm, ← kin_G p _ _ n, kin, mul_sum]
lemma Y2 {σ τ T} (h : 0 < σ) (h' : 0 < τ) (hT : 0 ≤ T) (A B) : ∑ i, ip vol (Yf T σ A i) (Yf T τ B i) = 4/π * (cou (σ+τ) (ds A B) - 2*cou (σ+τ+T) (ds A B) + cou (σ+τ+T+T) (ds A B)) := by
  have k (r : ℝ) (p : 0 < r) := ftc hT (fun t q => (cou_d (σ := r+t) (by positivity) (ds A B)).comp_const_add r t) fun t q => by unfold nn; /-> r : ℝ;  p : 0 < r;  t : ℝ;  q : 0 ≤ t  ⊢ ContinuousAt (fun t => -π * (rexp (-ds A B / (r + t)) / √(π * (r + t)) ^ 3)) t -/ fun_prop (disch := positivity)
  --> k : ∀ (r : ℝ), 0 < r → HI (mT T) (fun t => -π * nn (r + t) (ds A B)) (cou (r + T) (ds A B) - cou (r + 0) (ds A B))
  refine ((HI.sum univ fun i _ => ct1 (Yl0 h T A i) (Yl h' T B i)).eqT (((k (σ+τ+T) (by positivity)).sub (k (σ+τ) (by positivity))).cm (4/π)) fun t q => ?_).trans (by ring_nf)
  --> t : ℝ;  q : 0 ≤ t
  --> ⊢ ∑ i, ip vol (fun x => pd i (NG (σ + (x, t).2) A) (x, t).1) (Yf T τ B i) = 4 / π * (-π * nn (σ + τ + T + t) (ds A B) - -π * nn (σ + τ + t) (ds A B))
  simp only [ip_comm _ (Yf _ _ _ _)]
  --> ⊢ (∑ x, ip vol (Yf T τ B x) fun x_1 => pd x (NG (σ + t) A) x_1) = …
  rw [Y1 h' hT B (NG_n (by positivity) A), ip_NG h' (by positivity), ip_NG (by positivity) (by positivity), ds_comm]; field_simp; /-> ⊢ nn (τ + (σ + t)) (ds A B) - nn (τ + T + (σ + t)) (ds A B) = -nn (σ + τ + T + t) (ds A B) - -nn (σ + τ + t) (ds A B) -/ ring_nf
lemma hm1 (n : Nice f) (s : Finset ℕ) (z σ : ℕ → ℝ) (A : ℕ → Space) (h : ∀ i, 0 < σ i) :
    2 * ∑ i ∈ s, z i * ip vol (NG (σ i) (A i)) f ≤ kin f f + ∑ i ∈ s, z i * ∑ j ∈ s, z j * (cou (σ i+σ j) (ds (A i) (A j))/(4*π)) := by
  have k (T) (hT : 0 ≤ T) : 2 * ∑ i ∈ s, z i * ((∑ k, ip vol (Yf T (σ i) (A i) k) (pd k f))/4) ≤ kin f f + ∑ i ∈ s, z i * ∑ j ∈ s, z j * ((∑ k, ip vol (Yf T (σ i) (A i) k) (Yf T (σ j) (A j) k))/16) := by
    have l (k i) := Yl (h i) T (A i) k
    --> l : ∀ (k : Fin 3) (i : ℕ), L2 vol (Yf T (σ i) (A i) k)
    have q (k) := ip_am (n.dl k) ((L2.lc (s := s) (c := z) (l k)).cm 4⁻¹)
    --> q : ∀ (k : Fin 3), 2 * ip vol (fun x => 4⁻¹ * lc s z (fun i => Yf T (σ i) (A i) k) x) (pd k f) ≤ ip vol (pd k f) (pd k f) + ip vol (fun x => 4⁻¹ * lc s z (fun i => Yf T (σ i) (A i) k) x) fun x => 4⁻¹ * lc s z (fun i => Yf T (σ i) (A i) k) x
    simp only [ip_cm, ip_cm', ip_ll (l _) (l _), ip_lc (l _) (n.dl _)] at q
    --> q : ∀ (k : Fin 3), 2 * (4⁻¹ * ∑ i ∈ s, z i * ip vol (Yf T (σ i) (A i) k) (pd k f)) ≤ ip vol (pd k f) (pd k f) + 4⁻¹ * (4⁻¹ * ∑ i ∈ s, z i * ∑ j ∈ s, z j * ip vol (Yf T (σ i) (A i) k) (Yf T (σ j) (A j) k))
    simp only [kin, Fin.sum_univ_three, ← mul_div_assoc, ← sum_div, mul_add, sum_add_distrib]; linarith [q 0, q 1, q 2]
  have ta (r : ℝ) : Tendsto (fun T => r+T) atTop atTop := tendsto_atTop_add_const_left _ _ tendsto_id
  refine le_of_tendsto_of_tendsto ((tendsto_finset_sum _ fun i _ => .const_mul _ ?_).const_mul _) ((tendsto_finset_sum _ fun i _ => .const_mul _ (tendsto_finset_sum _ fun j _ => .const_mul _ ?_)).const_add _) ((eventually_ge_atTop 0).mono k)
  --> i : ℕ;  x✝ : i ∈ s
  --> ⊢ Tendsto (fun x => (∑ k, ip vol (Yf x (σ i) (A i) k) (pd k f)) / 4) atTop (𝓝 (ip vol (NG (σ i) (A i)) f))
  · have : Tendsto (fun τ => ip vol (NG τ (A i)) f) atTop (𝓝 0) := by
      have t : Tendsto (fun τ => nn (τ+τ) 0) atTop (𝓝 0) := by
        simp only [nn, neg_zero, zero_div]
        --> ⊢ Tendsto (fun τ => rexp 0 / √(π * (τ + τ)) ^ 3) atTop (𝓝 0)
        exact tendsto_const_nhds.div_atTop ((tendsto_pow_atTop (by norm_num)).comp (tendsto_sqrt_atTop.comp ((tendsto_id.atTop_add_atTop tendsto_id).const_mul_atTop pi_pos)))
      have t := (t.mul_const (ip vol f f)).sqrt; rw [zero_mul, sqrt_zero] at t
      --> t : Tendsto (fun x => √(nn (x + x) 0 * ip vol f f)) atTop (𝓝 0)
      exact squeeze_zero_norm' ((eventually_gt_atTop 0).mono fun τ p => abs_le_sqrt (by simpa [ip_NG p p, sq] using ip_cs (NG_n p (A i)).l n.l)) t
    have := (this.comp (ta (σ i))).const_sub (ip vol (NG (σ i) (A i)) f); rw [sub_zero] at this
    --> this : Tendsto (fun x => ip vol (NG (σ i) (A i)) f - ((fun τ => ip vol (NG τ (A i)) f) ∘ fun T => σ i + T) x) atTop (𝓝 (ip vol (NG (σ i) (A i)) f))
    exact this.congr' ((eventually_ge_atTop 0).mono fun T p => by simp [Y1 (h i) p _ n])
  --> i : ℕ;  x✝¹ : i ∈ s;  j : ℕ;  x✝ : j ∈ s
  --> ⊢ Tendsto (fun x => (∑ k, ip vol (Yf x (σ i) (A i) k) (Yf x (σ j) (A j) k)) / 16) atTop (𝓝 …)
  · have c := cou_t (ds (A i) (A j))
    --> c : Tendsto (fun x => cou x (ds (A i) (A j))) atTop (𝓝 0)
    have := ((((c.comp (ta (σ i+σ j))).const_mul 2).const_sub (cou (σ i+σ j) (ds (A i) (A j)))).add (c.comp ((ta (σ i+σ j)).atTop_add_atTop tendsto_id))).div_const (4*π)
    --> this : Tendsto (fun a => (cou (σ i + σ j) (ds (A i) (A j)) - 2 * ((fun x => cou x (ds (A i) (A j))) ∘ fun T => σ i + σ j + T) a + ((fun x => cou x (ds (A i) (A j))) ∘ fun x => σ i + σ j + x + id x) a) / (4 * π)) atTop (𝓝 ((cou (σ i + σ j) (ds (A i) (A j)) - 2 * 0 + 0) / (4 * π)))
    rw [mul_zero, sub_zero, add_zero] at this
    --> this : Tendsto … atTop (𝓝 (cou (σ i + σ j) (ds (A i) (A j)) / (4 * π)))
    exact this.congr' ((eventually_ge_atTop 0).mono fun T p => by simp only [Y2 (h i) (h j) p, comp, id]; /-> T : ℝ;  p : 0 ≤ T  ⊢ (cou (σ i + σ j) (ds (A i) (A j)) - 2 * cou (σ i + σ j + T) (ds (A i) (A j)) + cou (σ i + σ j + T + T) (ds (A i) (A j))) / (4 * π) = 4 / π * (cou (σ i + σ j) (ds (A i) (A j)) - 2 * cou (σ i + σ j + T) (ds (A i) (A j)) + cou (σ i + σ j + T + T) (ds (A i) (A j))) / 16 -/ ring)
def mid (a : ℝ) (A : Space) (b : ℝ) (B : Space) : Space := .toLp 2 fun i => (a*A i+b*B i)/(a+b)
lemma Ex_mul {a b} (h : 0 < a+b) (A B x) : Ex a A x * Ex b B x = exp (-(a*b/(a+b))*ds A B) * Ex (a+b) (mid a A b B) x := by
  simp only [Ex, ← exp_add, ds, mid, Fin.sum_univ_three]; congr 1; fs
def epol (i k j l : ℕ) (u d s v e r ρ : ℝ) := OS j l v e r * OS i k u d s + ρ*(j*(v+e)^l+l*v^j) * OS (i+1) k u d s + ρ^2*j*l * OS (i+2) k u d s
def I4 (t a : ℝ) (A : Space) (i : Fin 3 → ℕ) (c : ℝ) (C : Space) (k : Fin 3 → ℕ) (b : ℝ) (B : Space) (j : Fin 3 → ℕ) (d : ℝ) (D : Space) (l : Fin 3 → ℕ) :=
  let ρ := t/(b+d+t); let τ := (b+d)*ρ; let P := mid a A c C; let Q := mid b B d D
  √(π/(b+d+t)*(π/(a+c+τ)))^3 * exp (-(a*c/(a+c)*ds A C + b*d/(b+d)*ds B D + (a+c)*τ/(a+c+τ)*ds P Q)) *
    ∏ x, epol (i x) (k x) (j x) (l x) (P x-A x+τ/(a+c+τ)*(Q x-P x)) (A x-C x) (1/(a+c+τ)/2) (Q x-B x+ρ*(A x-Q x)) (B x-D x) (1/(b+d+t)/2) ρ
lemma hi_I4 {t a b c d} (ht : 0 ≤ t) (ha : 0 < a) (hc : 0 < c) (hb : 0 < b) (hd : 0 < d) (A C B D i k j l) (hj : ∀ x, j x ≤ 1) (hl : ∀ x, l x ≤ 1) :
    HI vol (fun p => Gm t p * ((G a A i p.1 * G c C k p.1) * (G b B j p.2 * G d D l p.2))) (I4 t a A i c C k b B j d D l) := by
  refine hi_2 ht ((G_l2 ha _ _).int (G_l2 hc _ _)) ((G_l2 hb _ _).int (G_l2 hd _ _)) (fun x => (hi_G (by positivity) B D x j l).2) ?_
  --> ⊢ ∫ (x : Space), G a A i x * G c C k x * I3 b B j d D l t x = I4 t a A i c C k b B j d D l
  unfold I4; extract_lets ρ τ P Q
  --> ρ τ : ℝ;  P Q : Space
  --> ⊢ … = √(π / (b + d + t) * (π / (a + c + τ))) ^ 3 * rexp (-(a * c / (a + c) * ds A C + b * d / (b + d) * ds B D + (a + c) * τ / (a + c + τ) * ds P Q)) * ∏ x, epol (i x) (k x) (j x) (l x) (P.ofLp x - A.ofLp x + τ / (a + c + τ) * (Q.ofLp x - P.ofLp x)) (A.ofLp x - C.ofLp x) (1 / (a + c + τ) / 2) (Q.ofLp x - B.ofLp x + ρ * (A.ofLp x - Q.ofLp x)) (B.ofLp x - D.ofLp x) (1 / (b + d + t) / 2) ρ
  have τ0 : 0 ≤ τ := by positivity
  let v (x) := Q x-B x+ρ*(A x-Q x)
  have H (x : Fin 3) : HI vol (fun y => g1 (i x) a (A x) y * g1 (k x) c (C x) y * exp (-τ*(y-Q x)^2) * OS (j x) (l x) ((d*(D x-B x)+t*(y-B x))/(b+d+t)) (B x-D x) (1/(b+d+t)/2))
      (√(π/(a+c+τ)) * exp (-(a*c*(A x-C x)^2+a*τ*(A x-Q x)^2+c*τ*(C x-Q x)^2)/(a+c+τ)) * epol (i x) (k x) (j x) (l x) (P x-A x+τ/(a+c+τ)*(Q x-P x)) (A x-C x) (1/(a+c+τ)/2) (v x) (B x-D x) (1/(b+d+t)/2) ρ) := by
    have q (n) := hi_g1 (a := a) (b := c) (c := τ) (by positivity) (A x) (C x) (Q x) n (k x)
    --> q : ∀ (n : ℕ), HI vol (fun x_1 => g1 n a (A.ofLp x) x_1 * g1 (k x) c (C.ofLp x) x_1 * rexp (-τ * (x_1 - Q.ofLp x) ^ 2)) (√(π / (a + c + τ)) * rexp (-(a * c * (A.ofLp x - C.ofLp x) ^ 2 + a * τ * (A.ofLp x - Q.ofLp x) ^ 2 + c * τ * (C.ofLp x - Q.ofLp x) ^ 2) / (a + c + τ)) * OS n (k x) ((c * (C.ofLp x - A.ofLp x) + τ * (Q.ofLp x - A.ofLp x)) / (a + c + τ)) (A.ofLp x - C.ofLp x) (1 / (a + c + τ) / 2))
    refine ((((q (i x)).cm (OS (j x) (l x) (v x) (B x-D x) (1/(b+d+t)/2))).add ((q (i x+1)).cm (ρ*(j x*(v x+(B x-D x))^l x+l x*v x^j x)))).add ((q (i x+2)).cm (ρ^2*j x*l x))).cg (fun y => ?_) ?_
    --> y : ℝ  ⊢ (long)
    · rw [show (d*(D x-B x)+t*(y-B x))/(b+d+t) = v x+ρ*(y-A x) by simp only [v, Q, ρ, mid]; /-> ⊢ … = (b * B.ofLp x + d * D.ofLp x) / (b + d) - B.ofLp x + t / (b + d + t) * (A.ofLp x - (b * B.ofLp x + d * D.ofLp x) / (b + d)) + t / (b + d + t) * (y - A.ofLp x) -/ fs]
      have := hj x; have := hl x
      --> this✝ : j x ≤ 1;  this : l x ≤ 1  ⊢ (long)
      interval_cases j x <;> interval_cases l x <;> simp only [OS, mo, g1] <;> push_cast <;> ring
    · rw [show P x-A x+τ/(a+c+τ)*(Q x-P x) = (c*(C x-A x)+τ*(Q x-A x))/(a+c+τ) by simp only [P, mid]; fs, epol]; ring
  refine (((hi_pr H).cm (√(π/(b+d+t))^3 * exp (-(b*d/(b+d)*ds B D)))).cg (fun y => ?_) ?_).2
  --> y : Space
  --> ⊢ G a A i y * G c C k y * I3 b B j d D l t y = √(π / (b + d + t)) ^ 3 * rexp (-(b * d / (b + d) * ds B D)) * ∏ i_1, g1 (i i_1) a (A.ofLp i_1) (y.ofLp i_1) * g1 (k i_1) c (C.ofLp i_1) (y.ofLp i_1) * rexp (-τ * (y.ofLp i_1 - Q.ofLp i_1) ^ 2) * OS (j i_1) (l i_1) ((d * (D.ofLp i_1 - B.ofLp i_1) + t * (y.ofLp i_1 - B.ofLp i_1)) / (b + d + t)) (B.ofLp i_1 - D.ofLp i_1) (1 / (b + d + t) / 2)
  · rw [I3, show -(b*d*ds B D+b*t*ds B y+d*t*ds D y)/(b+d+t) = -(b*d/(b+d)*ds B D) + -τ*ds y Q by simp only [ds, Fin.sum_univ_three, τ, ρ, Q, mid]; fs, exp_add]
    --> ⊢ G a A i y * G c C k y * (√(π / (b + d + t)) ^ 3 * (rexp (-(b * d / (b + d) * ds B D)) * rexp (-τ * ds y Q)) * ∏ i, OS (j i) (l i) ((d * (D.ofLp i - B.ofLp i) + t * (y.ofLp i - B.ofLp i)) / (b + d + t)) (B.ofLp i - D.ofLp i) (1 / (b + d + t) / 2)) = …
    simp only [prod_mul_distrib, ← Ex_pr, G, Ex]; ring
  · simp only [prod_mul_distrib, ← exp_sum, prod_const, card_univ, Fintype.card_fin]
    rw [show -(a*c/(a+c)*ds A C + b*d/(b+d)*ds B D + (a+c)*τ/(a+c+τ)*ds P Q) = -(b*d/(b+d)*ds B D) + ∑ x, -(a*c*(A x-C x)^2+a*τ*(A x-Q x)^2+c*τ*(C x-Q x)^2)/(a+c+τ) by
      generalize b*d/(b+d)*ds B D = z; clear_value τ; simp only [ds, Fin.sum_univ_three, P, mid]; fs, exp_add, sqrt_mul (by positivity)]; simp only [v]; ring
end
end
end
section
open MeasureTheory Real Finset Function Filter Topology
noncomputable section
section
variable {N : ℕ} {ψ : Cf N → ℝ}
def PD (i : Fin N) (k : Fin 3) (ψ : Cf N → ℝ) (x : Cf N) := fderiv ℝ ψ x (Pi.single i (ee k))
lemma PD_c (c : ContDiff ℝ (⊤ : ℕ∞) ψ) (i k) : Continuous (PD i k ψ) := (c.continuous_fderiv (by simp)).clm_apply continuous_const
lemma PD_sl (c : ContDiff ℝ (⊤ : ℕ∞) ψ) (i k x y) : PD i k ψ (update x i y) = pd k ((S1 i).sl ψ x) y := by
  have := ((c.differentiable (by simp) _).hasFDerivAt.comp y (hasFDerivAt_update (𝕜 := ℝ) x (i := i) y)).fderiv
  --> this : fderiv ℝ (ψ ∘ update x i) y = fderiv ℝ ψ (update x i y) ∘SL ContinuousLinearMap.pi (Pi.single i (ContinuousLinearMap.id ℝ Space))
  change _ = fderiv ℝ (ψ ∘ update x i) y _
  --> ⊢ PD i k ψ (update x i y) = (fderiv ℝ (ψ ∘ update x i) y) (ee k)
  rw [this, PD, ContinuousLinearMap.comp_apply]; congr 1; funext j
  --> j : Fin N
  --> ⊢ Pi.single i (ee k) j = (ContinuousLinearMap.pi (Pi.single i (ContinuousLinearMap.id ℝ Space))) (ee k) j
  by_cases h : j = i <;> simp [h]
lemma St.pl (a : St ψ) (i k) : L2 vol (PD i k ψ) := cs_l2 (PD_c a.c i k) (a.s.fderiv_apply ℝ _)
def KE (ψ : Cf N → ℝ) (i : Fin N) := ∑ k, ip vol (PD i k ψ) (PD i k ψ)
lemma St.ke (a : St ψ) (i) : HI (S1 i).ν (fun x => kin ((S1 i).sl ψ x) ((S1 i).sl ψ x)) (KE ψ i) :=
  .sum _ fun k _ => ((S1 i).hi ((a.pl i k).hi (a.pl i k))).cg (fun x => by simp only [ip, ← PD_sl a.c]; rfl) rfl
lemma en_eq {S : Particles N} (m : ∀ i, S.mass i = 1) (l : ∀ i k, L2 vol (PD i k ψ)) {r} (h : HI vol (fun x => S.potential x * (ψ x * ψ x)) r) : S.energy ψ = 2⁻¹ * ∑ i, KE ψ i + r :=
  ((((HI.sum univ fun i _ => HI.sum univ fun k _ => (l i k).hi (l i k)).cm 2⁻¹).add h).cg (fun x => by
    --> ⊢ kinetic S.mass ψ x + S.potential x * ψ x ^ 2 = 2⁻¹ * ∑ i, ∑ i_1, PD i i_1 ψ x * PD i i_1 ψ x + S.potential x * (ψ x * ψ x)
    simp only [kinetic, m, mul_sum, sq, PD]; congr 1; sc; sc; ring) rfl).2
lemma inv_le (x A : Space) : ‖x-A‖⁻¹ ≤ 1+(ds x A)⁻¹ := by rw [ds_eq, ← inv_pow]; /-> ⊢ ‖x - A‖⁻¹ ≤ 1 + ‖x - A‖⁻¹ ^ 2 -/ nlinarith [sq_nonneg (‖x-A‖⁻¹-1)]
lemma ci1 {f} (n : Nice f) (s : HasCompactSupport f) (A) : Integrable (fun x => ‖x-A‖⁻¹ * (f x * f x)) ∧ ∫ x, ‖x-A‖⁻¹ * (f x * f x) ≤ ip vol f f + 4*kin f f := by
  obtain ⟨r, a, b⟩ := hardy n s A
  --> r : ℝ;  a : r ≤ 4 * kin f f;  b : HI vol (fun x => (ds x A)⁻¹ * (f x * f x)) r
  have c := (n.l.hi n.l).add b
  --> c : HI vol (fun x => f x * f x + (ds x A)⁻¹ * (f x * f x)) (ip vol f f + r)
  have le (x) : ‖x-A‖⁻¹ * (f x * f x) ≤ f x * f x + (ds x A)⁻¹ * (f x * f x) := by nlinarith [inv_le x A, mul_self_nonneg (f x)]
  have i : Integrable (fun x => ‖x-A‖⁻¹ * (f x * f x)) := c.1.mono' (Measurable.aestronglyMeasurable (by have := n.l.m; fun_prop)) (.of_forall fun x => by simpa using le x)
  exact ⟨i, by linarith [(HI.of i).le c le]⟩
lemma St.ci (a : St ψ) (i) (c : Cf N → Space) (m : Measurable c) (h : ∀ x y, c (update x i y) = c x) : Integrable fun x => ‖x i-c x‖⁻¹ * (ψ x * ψ x) := by
  have M : Measurable fun x => ‖x i-c x‖⁻¹ * (ψ x * ψ x) := by have := a.l.m; /-> this : Measurable ψ -/ fun_prop
  have M' := (M.comp (S1 i).pm.measurable).aestronglyMeasurable (μ := (S1 i).ν.prod vol)
  --> M' : AEStronglyMeasurable ((fun x => ‖x i - c x‖⁻¹ * (ψ x * ψ x)) ∘ fun p => (S1 i).put p.1 p.2) ((S1 i).ν.prod vol)
  have k (x) := ci1 (a.n i x) (a.s1 i x) (c x)
  --> k : ∀ (x : Cf N), Integrable (fun x_1 => ‖x_1 - c x‖⁻¹ * ((S1 i).sl ψ x x_1 * (S1 i).sl ψ x x_1)) vol ∧ ∫ (x_1 : Space), ‖x_1 - c x‖⁻¹ * ((S1 i).sl ψ x x_1 * (S1 i).sl ψ x x_1) ≤ ip vol ((S1 i).sl ψ x) ((S1 i).sl ψ x) + 4 * kin ((S1 i).sl ψ x) ((S1 i).sl ψ x)
  rw [← (S1 i).pm.integrable_comp M.aestronglyMeasurable, integrable_prod_iff M']
  --> ⊢ (∀ᵐ (x : Cf N) ∂(S1 i).ν, Integrable (fun y => (… ∘ fun p => (S1 i).put p.1 p.2) (x, y)) vol) ∧ Integrable (fun x => ∫ (y : Space), ‖((fun x => ‖x i - c x‖⁻¹ * (ψ x * ψ x)) ∘ fun p => (S1 i).put p.1 p.2) (x, y)‖) (S1 i).ν
  refine ⟨.of_forall fun x => by simpa [S1, Slot.sl, h] using (k x).1, (((S1 i).hi (a.l.hi a.l)).add ((a.ke i).cm 4)).1.mono' M'.norm.integral_prod_right' (.of_forall fun x => ?_)⟩
  --> x : Cf N
  --> ⊢ ‖…‖ ≤ (∫ (y : Space), ψ ((S1 i).put x y) * ψ ((S1 i).put x y)) + 4 * kin ((S1 i).sl ψ x) ((S1 i).sl ψ x)
  rw [norm_of_nonneg (integral_nonneg fun _ => norm_nonneg _)]
  --> ⊢ ∫ (x_1 : Space), ‖… (x, x_1)‖ ≤ …
  exact le_of_eq_of_le (by simp [S1, Slot.sl, h]) (k x).2
lemma ae_ij {i j : Fin N} (h : j ≠ i) : ∀ᵐ x : Cf N, 0 < ds (x i) (x j) := by
  have m : MeasurableSet {x : Cf N | 0 < ds (x i) (x j)} := measurableSet_lt measurable_const (by unfold ds; /-> ⊢ Measurable fun x => ∑ i_1, ((x i).ofLp i_1 - (x j).ofLp i_1) ^ 2 -/ fun_prop)
  rw [← (S1 i).pm.map_eq, ae_map_iff (S1 i).pm.aemeasurable m]
  --> ⊢ ∀ᵐ (x : Cf N × Space) ∂(S1 i).ν.prod vol, 0 < ds ((S1 i).put x.1 x.2 i) ((S1 i).put x.1 x.2 j)
  exact (Measure.ae_prod_iff_ae_ae ((S1 i).pm.measurable m)).2 (.of_forall fun x => by simpa [S1, h] using ds_ae (x j))
lemma cutoff {S : Particles N} {up} (m : ∀ i, S.mass i = 1) (al : S.Allowed = Pauli up) (c : ContDiff ℝ (⊤ : ℕ∞) ψ) (p : Pauli up ψ) (l : L2 vol ψ) (dl : ∀ i k, L2 vol (PD i k ψ))
    {r U} (h : HI vol (fun x => S.potential x * (ψ x * ψ x)) r) (n : 0 < ip vol ψ ψ) (lt : 2⁻¹ * ∑ i, KE ψ i + r < U * ip vol ψ ψ) : ∃ φ, S.IsState φ ∧ S.energy φ < U := by
  let b (x : Cf N) := smoothTransition (1-∑ i, ‖x i‖^2)
  have bc : ContDiff ℝ (⊤ : ℕ∞) b := smoothTransition.contDiff.comp (contDiff_const.sub (.sum fun i _ => (contDiff_apply ℝ Space i).norm_sq ℝ))
  have bs : HasCompactSupport b := .intro (isCompact_closedBall 0 1) fun x hx => smoothTransition.zero_of_nonpos (by
    --> x : Cf N;  hx : x ∉ Metric.closedBall 0 1  ⊢ 1 - ∑ i, ‖x i‖ ^ 2 ≤ 0
    contrapose! hx; rw [mem_closedBall_zero_iff, pi_norm_le_iff_of_nonneg zero_le_one]; intro i
    --> hx : 0 < 1 - ∑ i, ‖x i‖ ^ 2;  i : Fin N  ⊢ ‖x i‖ ≤ 1
    nlinarith [single_le_sum (f := fun i => ‖x i‖^2) (fun _ _ => sq_nonneg _) (mem_univ i)])
  have b0 : b 0 = 1 := by simp [b]
  have T {u f : Cf N → ℝ} {r} (uc : Continuous u) (us : HasCompactSupport u) (i : HI vol f r) : ∃ R : ℝ → ℝ, Continuous R ∧ R 0 = u 0 * r ∧ ∀ t, HI vol (fun x => u (t • x) * f x) (R t) := by
    obtain ⟨C, hC⟩ := uc.bounded_above_of_compact_support us
    --> C : ℝ;  hC : ∀ (x : Cf N), ‖u x‖ ≤ C
    have k (t : ℝ) : Integrable fun x => u (t • x) * f x := Bd.im ⟨by fun_prop, C, fun _ => hC _⟩ i.1
    exact ⟨_, continuous_of_dominated (fun t => (k t).1) (fun t => .of_forall fun x => by rw [norm_mul]; exact mul_le_mul_of_nonneg_right (hC _) (norm_nonneg _)) (i.1.norm.const_mul C) (.of_forall fun x => by fun_prop), by simp [integral_const_mul, i.2], fun t => .of (k t)⟩
  have cb := bc.continuous
  --> cb : Continuous b
  obtain ⟨A, Ac, A0, hA⟩ := T (cb.mul cb) bs.mul_left (l.hi l)
  --> A : ℝ → ℝ;  Ac : Continuous A;  A0 : A 0 = (b * b) 0 * ip vol ψ ψ
  --> hA : ∀ (t : ℝ), HI vol (fun x => (b * b) (t • x) * (ψ x * ψ x)) (A t)
  obtain ⟨V, Vc, V0, hV⟩ := T (cb.mul cb) bs.mul_left h
  --> V : ℝ → ℝ;  Vc : Continuous V;  V0 : V 0 = (b * b) 0 * r
  --> hV : ∀ (t : ℝ), HI vol (fun x => (b * b) (t • x) * (S.potential x * (ψ x * ψ x))) (V t)
  choose K Kc K0 hK using fun i k => T (cb.mul cb) bs.mul_left ((dl i k).hi (dl i k))
  --> K : Fin N → Fin 3 → ℝ → ℝ;  Kc : ∀ (i : Fin N) (k : Fin 3), Continuous (K i k)
  --> K0 : ∀ (i : Fin N) (k : Fin 3), K i k 0 = (b * b) 0 * ip vol (PD i k ψ) (PD i k ψ)
  --> hK : ∀ (i : Fin N) (k : Fin 3) (t : ℝ), HI vol (fun x => (b * b) (t • x) * (PD i k ψ x * PD i k ψ x)) (K i k t)
  choose L Lc _ hL using fun i k => T ((PD_c bc i k).mul cb) bs.mul_left ((dl i k).hi l)
  --> L : Fin N → Fin 3 → ℝ → ℝ;  Lc : ∀ (i : Fin N) (k : Fin 3), Continuous (L i k)
  --> h✝ : ∀ (i : Fin N) (k : Fin 3), L i k 0 = (PD i k b * b) 0 * ip vol (PD i k ψ) ψ
  --> hL : ∀ (i : Fin N) (k : Fin 3) (t : ℝ), HI vol (fun x => (PD i k b * b) (t • x) * (PD i k ψ x * ψ x)) (L i k t)
  choose M Mc _ hM using fun i k => T ((PD_c bc i k).mul (PD_c bc i k)) (HasCompactSupport.mul_left (bs.fderiv_apply ℝ _)) (l.hi l)
  --> M : Fin N → Fin 3 → ℝ → ℝ;  Mc : ∀ (i : Fin N) (k : Fin 3), Continuous (M i k)
  --> h✝ : ∀ (i : Fin N) (k : Fin 3), M i k 0 = (PD i k b * PD i k b) 0 * ip vol ψ ψ
  --> hM : ∀ (i : Fin N) (k : Fin 3) (t : ℝ), HI vol (fun x => (PD i k b * PD i k b) (t • x) * (ψ x * ψ x)) (M i k t)
  have e1 : ∀ᶠ t in 𝓝 0, 0 < A t := continuousAt_const.eventually_lt Ac.continuousAt (by simpa [A0, b0])
  have e2 : ∀ᶠ t in 𝓝 0, 2⁻¹ * ∑ i, ∑ k, (K i k t+2*t*L i k t+t^2*M i k t) + V t < U*A t :=
    ContinuousAt.eventually_lt (Continuous.continuousAt (by fun_prop)) (by fun_prop) (by simpa [A0, V0, K0, b0, KE] using lt)
  obtain ⟨t, t0, a, e⟩ := (e1.and e2).exists_gt
  --> t : ℝ;  t0 : 0 < t;  a : 0 < A t
  --> e : 2⁻¹ * ∑ i, ∑ k, (K i k t + 2 * t * L i k t + t ^ 2 * M i k t) + V t < U * A t
  let s := (√(A t))⁻¹
  have s2 : s^2 = (A t)⁻¹ := by rw [inv_pow, sq_sqrt a.le]
  let φ (x) := s * (b (t • x) * ψ x)
  have st : St φ := ⟨by fun_prop, (bs.comp_smul t0.ne').mul_right.mul_left⟩
  have d (i k x) : PD i k φ x = s*(b (t • x)*PD i k ψ x + ψ x*(t*PD i k b (t • x))) := by
    have : HasFDerivAt φ _ x := (((bc.differentiable (by simp) _).hasFDerivAt.comp x ((hasFDerivAt_id x).const_smul t)).mul (c.differentiable (by simp) x).hasFDerivAt).const_mul s
    --> this : HasFDerivAt φ (s • ((b ∘ (t • id)) x • fderiv ℝ ψ x + ψ x • fderiv ℝ b ((t • id) x) ∘SL (t • ContinuousLinearMap.id ℝ (Cf N)))) x
    rw [PD, this.fderiv]; simp [PD]; /-> ⊢ s * (b (t • x) * (fderiv ℝ ψ x) (Pi.single i (ee k))) + s * (ψ x * (t * (fderiv ℝ b (t • x)) (Pi.single i (ee k)))) = s * (b (t • x) * (fderiv ℝ ψ x) (Pi.single i (ee k)) + ψ x * (t * (fderiv ℝ b (t • x)) (Pi.single i (ee k)))) -/ ring
  refine ⟨φ, ⟨st.c, st.s, al ▸ fun i j x y z => ?_, (((hA t).cm (s^2)).cg (fun x => by simp only [φ, Pi.mul_apply]; ring) (by rw [s2]; field_simp)).2⟩, ?_⟩
  --> i j : Fin N;  x : i ≠ j;  y : ↑i < up ↔ ↑j < up;  z : Fin N → Space
  --> ⊢ φ (z ∘ ⇑(Equiv.swap i j)) = -φ z
  · have := Equiv.sum_comp (Equiv.swap i j) fun k => ‖t • z k‖^2
    --> this : ∑ i_1, ‖t • z ((Equiv.swap i j) i_1)‖ ^ 2 = ∑ i, ‖t • z i‖ ^ 2
    simp [φ, p i j x y, b, this]
  --> ⊢ S.energy φ < U
  · have k (i k) : ip vol (PD i k φ) (PD i k φ) = s^2*(K i k t+2*t*L i k t+t^2*M i k t) :=
      (((((hK i k t).add ((hL i k t).cm (2*t))).add ((hM i k t).cm (t^2))).cm (s^2)).cg (fun x => by simp only [d, Pi.mul_apply]; ring) rfl).2
    rw [en_eq m st.pl (((hV t).cm (s^2)).cg (fun x => by simp only [φ, Pi.mul_apply]; ring) rfl)]
    --> ⊢ 2⁻¹ * ∑ i, KE φ i + s ^ 2 * V t < U
    simp only [KE, k, ← mul_sum, s2]; rw [← div_lt_iff₀ a] at e; /-> e : (2⁻¹ * ∑ i, ∑ k, (K i k t + 2 * t * L i k t + t ^ 2 * M i k t) + V t) / A t < U  ⊢ 2⁻¹ * ((A t)⁻¹ * ∑ i, ∑ i_1, (K i i_1 t + 2 * t * L i i_1 t + t ^ 2 * M i i_1 t)) + (A t)⁻¹ * V t < U -/ exact lt_of_eq_of_lt (by ring) e
lemma hi_N {f : Fin N → Space → ℝ} {r : Fin N → ℝ} (h : ∀ i, HI vol (f i) (r i)) : HI vol (fun x : Cf N => ∏ i, f i (x i)) (∏ i, r i) :=
  ⟨Integrable.fintype_prod fun i => (h i).1, by rw [integral_fintype_prod_volume_eq_prod]; simp only [(h _).2]⟩
lemma hi_tp {X Y : Type} [MeasureSpace X] [MeasureSpace Y] [SFinite (vol : Measure X)] [SFinite (vol : Measure Y)] {f : X → ℝ} {g : Y → ℝ} {r s} (a : HI vol f r) (b : HI vol g s) : HI ((vol).prod vol) (tp f g) (r*s) :=
  ⟨a.1.mul_prod b.1, by rw [← a.2, ← b.2]; /-> ⊢ ∫ (x : X × Y), tp f g x ∂vol.prod vol = (∫ (x : X), f x) * ∫ (x : Y), g x -/ exact integral_prod_mul _ _⟩
lemma hi_N1 {f : Fin N → Space → ℝ} {r : Fin N → ℝ} (h : ∀ i, HI vol (f i) (r i)) (i) {u s} (b : HI vol u s) : HI vol (fun x : Cf N => u (x i) * ∏ k ∈ univ.erase i, f k (x k)) (s * ∏ k ∈ univ.erase i, r k) := by
  refine (hi_N (f := update f i u) (r := update r i s) fun k => by by_cases e : k = i <;> simp [e, h, b]).cg (fun x => ?_) ?_ <;>
  · rw [← mul_prod_erase _ _ (mem_univ i), update_self]; congr 1; exact prod_congr rfl fun k e => by simp [ne_of_mem_erase e]
lemma hi_N2 {f : Fin N → Space → ℝ} {r : Fin N → ℝ} (h : ∀ i, HI vol (f i) (r i)) {i j} (n : i ≠ j) {u : Space × Space → ℝ} {s} (b : HI vol u s) :
    HI vol (fun x : Cf N => u (x i, x j) * ∏ k ∈ (univ.erase i).erase j, f k (x k)) (s * ∏ k ∈ (univ.erase i).erase j, r k) := by
  have o := NG_1 one_pos 0
  --> o : HI vol (NG 1 0) 1
  have a := hi_tp (hi_N1 (f := update f j (NG 1 0)) (r := update r j 1) (fun k => by by_cases e : k = j <;> simp [e, h, o]) i o) b
  --> a : HI (vol.prod vol) (tp (fun x => NG 1 0 (x i) * ∏ k ∈ univ.erase i, update f j (NG 1 0) k (x k)) u) ((1 * ∏ k ∈ univ.erase i, update r j 1 k) * s)
  have I := (S2 n).mp.integrable_comp_of_integrable a.1
  --> I : Integrable (tp (fun x => NG 1 0 (x i) * ∏ k ∈ univ.erase i, update f j (NG 1 0) k (x k)) u ∘ fun p => ((S2 n).put p.1 p.2, (S2 n).get p.1)) (vol.prod vol)
  have jm : j ∈ univ.erase i := by simp [n.symm]
  refine HI.cg ⟨I.integral_prod_left, (integral_prod _ I).symm.trans ((int_mp (S2 n).mp a.1.1).trans a.2)⟩ (fun x => Eq.symm ?_) ?_
  --> x : Cf N
  --> ⊢ ∫ (y : Space × Space), (tp (fun x => NG 1 0 (x i) * ∏ k ∈ univ.erase i, update f j (NG 1 0) k (x k)) u ∘ fun p => ((S2 n).put p.1 p.2, (S2 n).get p.1)) (x, y) = …
  · refine (((hi_tp o o).cm (u (x i, x j) * ∏ k ∈ (univ.erase i).erase j, f k (x k))).cg (fun y => ?_) (by ring)).2
    --> y : Space × Space  ⊢ … = (u (x i, x j) * …) * tp (NG 1 0) (NG 1 0) y
    simp only [comp, tp, S2]; rw [← mul_prod_erase _ _ jm, prod_congr rfl (g := fun k => f k (x k)) fun k e => by simp at e; /-> k : Fin N;  e : ¬k = j ∧ ¬k = i  ⊢ update f j (NG 1 0) k (update (update x j y.2) i y.1 k) = f k (x k) -/ simp [e]]
    --> ⊢ NG 1 0 (update (update x j y.2) i y.1 i) * (update f j (NG 1 0) j (update (update x j y.2) i y.1 j) * …) * u (x i, x j) = (u (x i, x j) * ∏ k ∈ (univ.erase i).erase j, f k (x k)) * (NG 1 0 y.1 * NG 1 0 y.2)
    simp [n.symm]; /-> ⊢ NG 1 0 y.1 * (NG 1 0 y.2 * …) * u (x i, x j) = … -/ ring
  --> ⊢ s * ∏ k ∈ (univ.erase i).erase j, r k = (1 * ∏ k ∈ univ.erase i, update r j 1 k) * s
  · rw [← mul_prod_erase _ _ jm, prod_congr rfl (f := update r j 1) (g := r) fun k e => by simp at e; simp [e]]; /-> ⊢ s * ∏ k ∈ (univ.erase i).erase j, r k = 1 * (update r j 1 j * ((univ.erase i).erase j).prod r) * s -/ simp [mul_comm]
def HS (sp : Fin N → Bool) : Finset (Equiv.Perm (Fin N)) := {σ | ∀ i, sp (σ i) = sp i}
def sgn (σ : Equiv.Perm (Fin N)) : ℝ := (σ.sign : ℤ)
lemma sgn2 (σ : Equiv.Perm (Fin N)) : sgn σ * sgn σ = 1 := by rcases Int.units_eq_one_or σ.sign with h|h <;> simp [sgn, h]
lemma sgn_s (σ : Equiv.Perm (Fin N)) {i j} (h : i ≠ j) : sgn (σ * .swap i j) = -sgn σ := by simp [sgn, h]
lemma mHS {sp : Fin N → Bool} {σ} : σ ∈ HS sp ↔ ∀ i, sp (σ i) = sp i := by simp [HS]
lemma HS_s {sp : Fin N → Bool} {σ i j} (h : σ ∈ HS sp) : σ * .swap i j ∈ HS sp ↔ sp i = sp j := by
  simp only [mHS, Equiv.Perm.mul_apply, mHS.1 h, Equiv.swap_apply_def]; /-> ⊢ (∀ (i_1 : Fin N), sp (if i_1 = i then j else if i_1 = j then i else i_1) = sp i_1) ↔ sp i = sp j -/ exact ⟨fun h => by have := h i; grind, by grind⟩
lemma perm2 {σ τ : Equiv.Perm (Fin N)} {i j} (h : ∀ k, k ≠ i → k ≠ j → σ k = τ k) : τ = σ ∨ τ = σ * .swap i j := …  -- left out, as it's proved elsewhere
def Sl (sp : Fin N → Bool) (φ : Fin N → Space → ℝ) (x : Cf N) := ∑ σ ∈ HS sp, sgn σ * ∏ k, φ (σ k) (x k)
def Sl1 (sp : Fin N → Bool) (φ u : Fin N → Space → ℝ) (i : Fin N) (x : Cf N) := ∑ σ ∈ HS sp, sgn σ * (u (σ i) (x i) * ∏ k ∈ univ.erase i, φ (σ k) (x k))
variable {sp : Fin N → Bool} {φ : Fin N → Space → ℝ}
lemma Sl_1 (i) : Sl sp φ = Sl1 sp φ φ i := by ext x; unfold Sl Sl1; sc; /-> x : Cf N;  x✝¹ : Equiv.Perm (Fin N);  x✝ : x✝¹ ∈ HS sp  ⊢ sgn x✝¹ * ∏ k, φ (x✝¹ k) (x k) = sgn x✝¹ * (φ (x✝¹ i) (x i) * ∏ k ∈ univ.erase i, φ (x✝¹ k) (x k)) -/ rw [← mul_prod_erase _ _ (mem_univ i)]
lemma Sl_c (n : ∀ i, Nice (φ i)) : ContDiff ℝ (⊤ : ℕ∞) (Sl sp φ) := .sum fun _ _ => contDiff_const.mul (contDiff_prod fun k _ => (n _).c.comp (contDiff_apply ℝ Space k))
lemma Sl_d (n : ∀ i, Nice (φ i)) (i k) : PD i k (Sl sp φ) = Sl1 sp φ (fun a => pd k (φ a)) i := by
  ext x; have := PD_sl (Sl_c (sp := sp) n) i k x (x i); rw [update_eq_self] at this
  --> x : Cf N;  this : PD i k (Sl sp φ) x = pd k ((S1 i).sl (Sl sp φ) x) (x i)
  --> ⊢ PD i k (Sl sp φ) x = Sl1 sp φ (fun a => pd k (φ a)) i x
  have e : (S1 i).sl (Sl sp φ) x = lc (HS sp) (fun σ => sgn σ * ∏ k ∈ univ.erase i, φ (σ k) (x k)) fun σ => φ (σ i) := by
    ext y; simp only [Slot.sl, S1, Sl_1 i, Sl1, lc, update_self]; sc σ _h
    --> y : Space;  σ : Equiv.Perm (Fin N);  _h : σ ∈ HS sp
    --> ⊢ sgn σ * (φ (σ i) y * ∏ k ∈ univ.erase i, φ (σ k) (update x i y k)) = (sgn σ * ∏ k ∈ univ.erase i, φ (σ k) (x k)) * φ (σ i) y
    rw [prod_congr rfl (g := fun k => φ (σ k) (x k)) fun k e => by simp [ne_of_mem_erase e]]; /-> ⊢ sgn σ * (φ (σ i) y * ∏ k ∈ univ.erase i, φ (σ k) (x k)) = … -/ ring
  rw [this, e, pd_lc fun _ => n _]; unfold lc Sl1; sc; /-> x✝¹ : Equiv.Perm (Fin N);  x✝ : x✝¹ ∈ HS sp  ⊢ (fun σ => sgn σ * ∏ k ∈ univ.erase i, φ (σ k) (x k)) x✝¹ * (fun i_1 => pd k (φ (i_1 i))) x✝¹ (x i) = sgn x✝¹ * ((fun a => pd k (φ a)) (x✝¹ i) (x i) * ∏ k ∈ univ.erase i, φ (x✝¹ k) (x k)) -/ ring
def ON (sp : Fin N → Bool) (φ : Fin N → Space → ℝ) := ∀ a b, sp a = sp b → HI vol (fun x => φ a x * φ b x) (if a = b then 1 else 0)
lemma Sl_o (o : ON sp φ) {u : Fin N → Space → ℝ} {w : Space → ℝ} {m : Fin N → Fin N → ℝ} (h : ∀ a b, HI vol (fun x => w x * (u a x * u b x)) (m a b)) (i) :
    HI vol (fun x => w (x i) * (Sl1 sp φ u i x * Sl1 sp φ u i x)) (∑ σ ∈ HS sp, m (σ i) (σ i)) := by
  refine (HI.sum (HS sp) fun σ a => HI.sum (HS sp) fun τ b => (hi_N1 (fun k => o (σ k) (τ k) (by rw [mHS.1 a, mHS.1 b])) i (h (σ i) (τ i))).cm (sgn σ*sgn τ)).cg (fun x => ?_) ?_
  --> x : Cf N
  --> ⊢ … = ∑ i_1 ∈ HS sp, ∑ i_2 ∈ HS sp, sgn i_1 * sgn i_2 * (w (x i) * (u (i_1 i) (x i) * u (i_2 i) (x i)) * ∏ k ∈ univ.erase i, φ (i_1 k) (x k) * φ (i_2 k) (x k))
  · rw [Sl1, sum_mul_sum]; simp only [mul_sum, prod_mul_distrib]; sc; sc; /-> x✝³ : Equiv.Perm (Fin N);  x✝² : x✝³ ∈ HS sp;  x✝¹ : Equiv.Perm (Fin N);  x✝ : x✝¹ ∈ HS sp  ⊢ w (x i) * (sgn x✝³ * (u (x✝³ i) (x i) * ∏ k ∈ univ.erase i, φ (x✝³ k) (x k)) * (sgn x✝¹ * (u (x✝¹ i) (x i) * ∏ k ∈ univ.erase i, φ (x✝¹ k) (x k)))) = sgn x✝³ * sgn x✝¹ * (w (x i) * (u (x✝³ i) (x i) * u (x✝¹ i) (x i)) * ((∏ x_1 ∈ univ.erase i, φ (x✝³ x_1) (x x_1)) * ∏ x_1 ∈ univ.erase i, φ (x✝¹ x_1) (x x_1))) -/ ring
  --> ⊢ ∑ σ ∈ HS sp, m (σ i) (σ i) = ∑ i_1 ∈ HS sp, ∑ i_2 ∈ HS sp, sgn i_1 * sgn i_2 * (m (i_1 i) (i_2 i) * ∏ k ∈ univ.erase i, if i_1 k = i_2 k then 1 else 0)
  · sc σ a; rw [sum_eq_single_of_mem σ a]; /-> σ : Equiv.Perm (Fin N);  a : σ ∈ HS sp  ⊢ m (σ i) (σ i) = sgn σ * sgn σ * (m (σ i) (σ i) * ∏ k ∈ univ.erase i, if σ k = σ k then 1 else 0) -/ simp [sgn2]
    --> σ : Equiv.Perm (Fin N);  a : σ ∈ HS sp
    --> ⊢ ∀ b ∈ HS sp, b ≠ σ → sgn σ * sgn b * (m (σ i) (b i) * ∏ k ∈ univ.erase i, if σ k = b k then 1 else 0) = 0
    intro τ _ n; rw [prod_boole, if_neg]; /-> τ : Equiv.Perm (Fin N);  a✝ : τ ∈ HS sp;  n : τ ≠ σ  ⊢ sgn σ * sgn τ * (m (σ i) (τ i) * 0) = 0 -/ simp
    --> τ : Equiv.Perm (Fin N);  a✝ : τ ∈ HS sp;  n : τ ≠ σ  ⊢ ¬∀ i_1 ∈ univ.erase i, σ i_1 = τ i_1
    intro q; apply n; rcases perm2 (σ := σ) (τ := τ) (i := i) (j := i) fun k e _ => q k (by simpa) with e|e
    --> q : ∀ i_1 ∈ univ.erase i, σ i_1 = τ i_1;  e : τ = σ  ⊢ τ = σ
    exact e; rw [e]; ext; /-> q : ∀ i_1 ∈ univ.erase i, σ i_1 = τ i_1;  e : τ = σ * Equiv.swap i i  ⊢ ↑((σ * Equiv.swap i i) x✝) = ↑(σ x✝) -/ simp
lemma Sl_t (o : ON sp φ) {w : Space × Space → ℝ} {m : Fin N → Fin N → Fin N → Fin N → ℝ} (h : ∀ a b c d, HI vol (fun p => w p * ((φ a p.1 * φ b p.1) * (φ c p.2 * φ d p.2))) (m a b c d)) {i j} (n : i ≠ j) :
    HI vol (fun x => w (x i, x j) * (Sl sp φ x * Sl sp φ x)) (∑ σ ∈ HS sp, (m (σ i) (σ i) (σ j) (σ j) - if sp (σ i) = sp (σ j) then m (σ i) (σ j) (σ j) (σ i) else 0)) := by
  refine (HI.sum (HS sp) fun σ a => HI.sum (HS sp) fun τ b => (hi_N2 (fun k => o (σ k) (τ k) (by rw [mHS.1 a, mHS.1 b])) n (h (σ i) (τ i) (σ j) (τ j))).cm (sgn σ*sgn τ)).cg (fun x => ?_) ?_
  --> x : Cf N
  --> ⊢ … = ∑ i_1 ∈ HS sp, ∑ i_2 ∈ HS sp, sgn i_1 * sgn i_2 * (w (x i, x j) * (φ (i_1 i) (x i, x j).1 * φ (i_2 i) (x i, x j).1 * (φ (i_1 j) (x i, x j).2 * φ (i_2 j) (x i, x j).2)) * ∏ k ∈ (univ.erase i).erase j, φ (i_1 k) (x k) * φ (i_2 k) (x k))
  · rw [Sl_1 i, Sl1, sum_mul_sum]; simp only [mul_sum, prod_mul_distrib, ← mul_prod_erase _ _ (show j ∈ univ.erase i by simp [n.symm])]; sc; sc; /-> x✝³ : Equiv.Perm (Fin N);  x✝² : x✝³ ∈ HS sp;  x✝¹ : Equiv.Perm (Fin N);  x✝ : x✝¹ ∈ HS sp  ⊢ (long) -/ ring
  --> ⊢ ∑ σ ∈ HS sp, … = ∑ i_1 ∈ HS sp, ∑ i_2 ∈ HS sp, sgn i_1 * sgn i_2 * (m (i_1 i) (i_2 i) (i_1 j) (i_2 j) * ∏ k ∈ (univ.erase i).erase j, if i_1 k = i_2 k then 1 else 0)
  · sc σ a
    --> σ : Equiv.Perm (Fin N);  a : σ ∈ HS sp
    --> ⊢ … = ∑ i_1 ∈ HS sp, sgn σ * sgn i_1 * (m (σ i) (i_1 i) (σ j) (i_1 j) * ∏ k ∈ (univ.erase i).erase j, if σ k = i_1 k then 1 else 0)
    trans ∑ τ ∈ HS sp, ((if τ = σ then m (σ i) (σ i) (σ j) (σ j) else 0) - if τ = σ * .swap i j then m (σ i) (σ j) (σ j) (σ i) else 0)
    --> ⊢ … = ∑ τ ∈ HS sp, ((if τ = σ then m (σ i) (σ i) (σ j) (σ j) else 0) - if τ = σ * Equiv.swap i j then m (σ i) (σ j) (σ j) (σ i) else 0)
    · simp [sum_sub_distrib, a, HS_s a, mHS.1 a]
    --> ⊢ ∑ τ ∈ HS sp, ((if τ = σ then m (σ i) (σ i) (σ j) (σ j) else 0) - if τ = σ * Equiv.swap i j then m (σ i) (σ j) (σ j) (σ i) else 0) = …
    sc τ _h; rw [prod_boole]
    --> τ : Equiv.Perm (Fin N);  _h : τ ∈ HS sp
    --> ⊢ … = sgn σ * sgn τ * (m (σ i) (τ i) (σ j) (τ j) * if ∀ i_1 ∈ (univ.erase i).erase j, σ i_1 = τ i_1 then 1 else 0)
    by_cases p : τ = σ
    --> p : τ = σ
    · simp [p, n, sgn2]
    --> p : ¬τ = σ
    by_cases q : τ = σ * .swap i j
    --> q : τ = σ * Equiv.swap i j
    · rw [if_neg p, if_pos q, if_pos (fun k e => by simp at e; simp [q, Equiv.swap_apply_def, e]), q, sgn_s _ n]; /-> ⊢ 0 - m (σ i) (σ j) (σ j) (σ i) = sgn σ * -sgn σ * (m (σ i) ((σ * Equiv.swap i j) i) (σ j) ((σ * Equiv.swap i j) j) * 1) -/ simp [sgn2]
    --> q : ¬τ = σ * Equiv.swap i j
    · rw [if_neg p, if_neg q, if_neg fun e => (perm2 fun k a b => e k (by simp [a, b])).elim p q]; /-> ⊢ 0 - 0 = sgn σ * sgn τ * (m (σ i) (τ i) (σ j) (τ j) * 0) -/ simp
lemma HS_sum (f : Fin N → ℝ) : ∑ i, ∑ σ ∈ HS sp, f (σ i) = (HS sp).card * ∑ i, f i := by rw [sum_comm]; simp [Equiv.sum_comp _ f]
lemma tri {M : Type} [LinearOrder M] [Fintype M] [LocallyFiniteOrderBot M] (f : M → M → ℝ) (h : ∀ i j, f i j = f j i) : ∑ i, ∑ j ∈ Iio i, f i j = 2⁻¹ * ∑ i, ∑ j ∈ univ.erase i, f i j := by
  have a : ∑ i, ∑ j ∈ Iio i, f i j = ∑ j, ∑ i with j < i, f i j := sum_comm' (by simp)
  have b (i) : ∑ j ∈ univ.erase i, f i j = ∑ j ∈ Iio i, f i j + ∑ j with i < j, f j i := by
    simp only [h _ i]; rw [← sum_union (by simp [disjoint_left]; grind)]; congr 1; ext; /-> ⊢ a✝ ∈ univ.erase i ↔ a✝ ∈ Iio i ∪ {j | i < j} -/ simp
  simp only [b, sum_add_distrib]; /-> ⊢ ∑ i, ∑ j < i, f i j = 2⁻¹ * (∑ i, ∑ j < i, f i j + ∑ x, ∑ j with x < j, f j x) -/ linarith
def Vn (Z : ℕ → ℝ) (R : ℕ → Space) (x : Space) := ∑ A ∈ range 15, Z A * ‖x-R A‖⁻¹
structure Mol (Z : ℕ → ℝ) (R : ℕ → Space) (En : ℝ) : Prop where
  e : ∀ x, (molecule 66 33 nuclei).potential x = 2⁻¹ * ∑ i, ∑ j ∈ univ.erase i, ‖x i-x j‖⁻¹ - ∑ i, Vn Z R (x i) + En
def spn (i : Fin 66) : Bool := i.val < 33
lemma upper {Z R En U} (M : Mol Z R En) {u : ℕ → Space → ℝ} (n : ∀ a, Nice (u a)) (o : ∀ a < 33, ∀ b < 33, ip vol (u a) (u b) = if a = b then 1 else 0)
    {v : ℕ → ℕ → ℝ} {m : ℕ → ℕ → ℕ → ℕ → ℝ} (hv : ∀ a b, HI vol (fun x => Vn Z R x * (u a x * u b x)) (v a b))
    (hm : ∀ a b c d, HI vol (fun p : Space × Space => ‖p.1-p.2‖⁻¹ * ((u a p.1 * u b p.1) * (u c p.2 * u d p.2))) (m a b c d))
    (lt : ∑ a ∈ range 33, kin (u a) (u a) - 2*∑ a ∈ range 33, v a a + ∑ a ∈ range 33, ∑ b ∈ range 33, (2*m a a b b - m a b b a) + En < U) :
    ∃ φ, (molecule 66 33 nuclei).IsState φ ∧ (molecule 66 33 nuclei).energy φ < U := by
  let φ (i : Fin 66) := u (i.val % 33)
  have nφ (i) : Nice (φ i) := n _
  have O : ON spn φ := fun a b h => ((nφ a).l.hi (nφ b).l).cg (fun _ => rfl) (by
    --> a b : Fin 66;  h : spn a = spn b  ⊢ (if a = b then 1 else 0) = ip vol (φ a) (φ b)
    rw [o _ (by omega) _ (by omega)]; simp [spn] at h; /-> h : ↑a < 33 ↔ ↑b < 33  ⊢ (if a = b then 1 else 0) = if ↑a % 33 = ↑b % 33 then 1 else 0 -/ exact if_congr (by omega) rfl rfl)
  have S (f : ℕ → ℝ) : ∑ i : Fin 66, f (i.val % 33) = 2 * ∑ a ∈ range 33, f a := by
    rw [Fin.sum_univ_eq_sum_range (fun i => f (i%33))]; simp only [sum_range_succ, sum_range_zero, Nat.reduceMod]; ring
  have one {w : Fin 66 → Space → ℝ} (l : ∀ a, L2 vol (w a)) (i) := Sl_o O (w := fun _ => 1) (fun a b => ((l a).hi (l b)).cg (fun _ => one_mul _) rfl) i
  --> one : ∀ {w : Fin 66 → Space → ℝ}, (∀ (a : Fin 66), L2 vol (w a)) → ∀ (i : Fin 66), HI vol (fun x => 1 * (Sl1 spn φ w i x * Sl1 spn φ w i x)) (∑ σ ∈ HS spn, ip vol (w (σ i)) (w (σ i)))
  simp only [one_mul] at one
  --> one : ∀ {w : Fin 66 → Space → ℝ}, (∀ (a : Fin 66), L2 vol (w a)) → ∀ (i : Fin 66), HI vol (fun x => Sl1 spn φ w i x * Sl1 spn φ w i x) …
  have h0 := one (fun a => (nφ a).l) 0
  --> h0 : HI vol (fun x => Sl1 spn φ φ 0 x * Sl1 spn φ φ 0 x) (∑ σ ∈ HS spn, ip vol (φ (σ 0)) (φ (σ 0)))
  simp only [← Sl_1, show ∀ a, ip vol (φ a) (φ a) = 1 from fun a => (O a a rfl).2.trans (if_pos rfl), sum_const, nsmul_one] at h0
  --> h0 : HI vol (fun x => Sl spn φ x * Sl spn φ x) ↑(#(HS spn))
  have hk (i k) := one (fun a => (nφ a).dl k) i
  --> hk : ∀ (i : Fin 66) (k : Fin 3), HI vol (fun x => Sl1 spn φ (fun a => pd k (φ a)) i x * Sl1 spn φ (fun a => pd k (φ a)) i x) (∑ σ ∈ HS spn, ip vol (pd k (φ (σ i))) (pd k (φ (σ i))))
  simp only [← Sl_d nφ] at hk
  --> hk : ∀ (i : Fin 66) (k : Fin 3), HI vol (fun x => PD i k (Sl spn φ) x * PD i k (Sl spn φ) x) …
  have h1 := HI.sum univ fun i _ => Sl_o O (u := φ) (fun a b => hv _ _) i
  --> h1 : HI vol (fun x => ∑ i, Vn Z R (x i) * (Sl1 spn φ φ i x * Sl1 spn φ φ i x)) (∑ i, ∑ σ ∈ HS spn, v (↑(σ i) % 33) (↑(σ i) % 33))
  have h2 := HI.sum univ fun i _ => HI.sum (univ.erase i) fun j e => Sl_t O (fun a b c d => hm _ _ _ _) (ne_of_mem_erase e).symm
  --> h2 : HI vol (fun x => ∑ i, ∑ i_1 ∈ univ.erase i, ‖(x i, x i_1).1 - (x i, x i_1).2‖⁻¹ * (Sl spn φ x * Sl spn φ x)) (∑ i, ∑ i_1 ∈ univ.erase i, ∑ σ ∈ HS spn, (m (↑(σ i) % 33) (↑(σ i) % 33) (↑(σ i_1) % 33) (↑(σ i_1) % 33) - if spn (σ i) = spn (σ i_1) then m (↑(σ i) % 33) (↑(σ i_1) % 33) (↑(σ i_1) % 33) (↑(σ i) % 33) else 0))
  have pos : (0:ℝ) < (HS spn).card := Nat.cast_pos.2 (card_pos.2 ⟨1, mHS.2 fun _ => rfl⟩)
  have e0 : ip vol (Sl spn φ) (Sl spn φ) = _ := h0.2
  --> e0 : ip vol (Sl spn φ) (Sl spn φ) = ↑(#(HS spn))
  refine cutoff (up := 33) (fun _ => rfl) rfl (Sl_c nφ) (fun i j a b x => ?_) (.of (Sl_c nφ).continuous.measurable h0.1) (fun i k => .of (PD_c (Sl_c nφ) i k).measurable (hk i k).1)
    ((((h2.cm 2⁻¹).sub h1).add (h0.cm En)).cg (fun x => by simp only [M.e, ← Sl_1, ← sum_mul]; ring) rfl) (by rw [e0]; exact pos) ?_
  --> i j : Fin 66;  a : i ≠ j;  b : ↑i < 33 ↔ ↑j < 33;  x : Fin 66 → Space
  --> ⊢ Sl spn φ (x ∘ ⇑(Equiv.swap i j)) = -Sl spn φ x
  · have b : spn i = spn j := by simpa [spn] using b
    rw [Sl, Sl, ← sum_neg_distrib]
    --> ⊢ ∑ σ ∈ HS spn, sgn σ * ∏ k, φ (σ k) ((x ∘ ⇑(Equiv.swap i j)) k) = ∑ x_1 ∈ HS spn, -(sgn x_1 * ∏ k, φ (x_1 k) (x k))
    refine sum_nbij' (· * .swap i j) (· * .swap i j) (fun _ h => (HS_s h).2 b) (fun _ h => (HS_s h).2 b) (by simp) (by simp) fun σ _ => ?_
    --> σ : Equiv.Perm (Fin 66);  x✝ : σ ∈ HS spn
    --> ⊢ … = -(sgn (σ * Equiv.swap i j) * ∏ k, φ ((σ * Equiv.swap i j) k) (x k))
    rw [sgn_s _ a, ← Equiv.prod_comp (.swap i j)]; /-> ⊢ sgn σ * ∏ i_1, φ (σ ((Equiv.swap i j) i_1)) ((x ∘ ⇑(Equiv.swap i j)) ((Equiv.swap i j) i_1)) = -(-sgn σ * …) -/ simp
  --> ⊢ 2⁻¹ * ∑ i, KE (Sl spn φ) i + (2⁻¹ * ∑ i, ∑ i_1 ∈ univ.erase i, ∑ σ ∈ HS spn, (m (↑(σ i) % 33) (↑(σ i) % 33) (↑(σ i_1) % 33) (↑(σ i_1) % 33) - if spn (σ i) = spn (σ i_1) then m (↑(σ i) % 33) (↑(σ i_1) % 33) (↑(σ i_1) % 33) (↑(σ i) % 33) else 0) - ∑ i, ∑ σ ∈ HS spn, v (↑(σ i) % 33) (↑(σ i) % 33) + En * ↑(#(HS spn))) < U * ip vol (Sl spn φ) (Sl spn φ)
  have k1 (i) : KE (Sl spn φ) i = ∑ σ ∈ HS spn, kin (φ (σ i)) (φ (σ i)) := (sum_congr rfl fun k _ => (hk i k).2).trans sum_comm
  let g (a b : Fin 66) := m (a.val%33) (a.val%33) (b.val%33) (b.val%33) - if spn a = spn b then m (a.val%33) (b.val%33) (b.val%33) (a.val%33) else 0
  have k2 (i) : ∑ j ∈ univ.erase i, ∑ σ ∈ HS spn, g (σ i) (σ j) = ∑ σ ∈ HS spn, ∑ j, g (σ i) j := by
    rw [sum_erase _ (by simp [g]), sum_comm]; sc σ _h; /-> σ : Equiv.Perm (Fin 66);  _h : σ ∈ HS spn  ⊢ ∑ x, g (σ i) (σ x) = ∑ j, g (σ i) j -/ exact Equiv.sum_comp σ _
  have k3 (a) : ∑ j, g a j = ∑ b ∈ range 33, (2*m (a.val%33) (a.val%33) b b - m (a.val%33) b b (a.val%33)) := by
    rw [sum_range]; refine (Fin.sum_univ_add (a := 33) (b := 33) _).trans ?_
    --> ⊢ ∑ i, g a (Fin.castAdd 33 i) + ∑ i, g a (Fin.natAdd 33 i) = ∑ i, (2 * m (↑a % 33) (↑a % 33) ↑i ↑i - m (↑a % 33) (↑i) (↑i) (↑a % 33))
    rw [← sum_add_distrib]; sc b _h
    --> b : Fin 33;  _h : b ∈ univ
    --> ⊢ g a (Fin.castAdd 33 b) + g a (Fin.natAdd 33 b) = 2 * m (↑a % 33) (↑a % 33) ↑b ↑b - m (↑a % 33) (↑b) (↑b) (↑a % 33)
    by_cases h : a.val < 33 <;> simp [g, spn, Nat.mod_eq_of_lt b.2, h] <;> ring
  have k4 := (sum_congr rfl fun i _ => k2 i).trans (HS_sum fun i => ∑ j, g i j)
  --> k4 : ∑ i, ∑ j ∈ univ.erase i, ∑ σ ∈ HS spn, g (σ i) (σ j) = ↑(#(HS spn)) * ∑ i, ∑ j, g i j
  simp only [k3] at k4; rw [S fun a => ∑ b ∈ range 33, (2*m a a b b - m a b b a)] at k4
  --> k4 : … = ↑(#(HS spn)) * (2 * ∑ a ∈ range 33, ∑ b ∈ range 33, (2 * m a a b b - m a b b a))
  simp only [k1]; rw [k4, e0, HS_sum fun i => kin (φ i) (φ i), HS_sum fun i : Fin 66 => v (i.val%33) (i.val%33), S fun a => v a a, S fun a => kin (u a) (u a)]
  --> ⊢ 2⁻¹ * (↑(#(HS spn)) * (2 * ∑ a ∈ range 33, kin (u a) (u a))) + (2⁻¹ * (↑(#(HS spn)) * (2 * ∑ a ∈ range 33, ∑ b ∈ range 33, (2 * m a a b b - m a b b a))) - ↑(#(HS spn)) * (2 * ∑ a ∈ range 33, v a a) + En * ↑(#(HS spn))) < U * ↑(#(HS spn))
  linarith [mul_lt_mul_of_pos_left lt pos]
end
section
variable {ψ : Cf 66 → ℝ} {q p : (Space → ℝ) → ℝ} {r s : ℝ}
def Ub (ψ : Cf 66 → ℝ) (q : (Space → ℝ) → ℝ) (r : ℝ) := ∃ v : Fin 66 → ℝ, (∀ i, HI (S1 i).ν (fun x => q ((S1 i).sl ψ x)) (v i)) ∧ ∑ i, v i ≤ r
lemma Ub.add : Ub ψ q r → Ub ψ p s → Ub ψ (fun f => q f + p f) (r+s) := fun ⟨_,a,b⟩ ⟨_,c,d⟩ => ⟨_, fun i => (a i).add (c i), by rw [sum_add_distrib]; /-> ⊢ ∑ x, w✝¹ x + ∑ x, w✝ x ≤ r + s -/ linarith⟩
lemma Ub.cm {c : ℝ} (h : 0 ≤ c) : Ub ψ q r → Ub ψ (fun f => c * q f) (c*r) := fun ⟨_,a,b⟩ => ⟨_, fun i => (a i).cm c, by rw [← mul_sum]; /-> ⊢ c * ∑ i, w✝ i ≤ c * r -/ gcongr⟩
lemma Ub.le : Ub ψ q r → r ≤ s → Ub ψ q s := fun ⟨_,a,b⟩ h => ⟨_, a, b.trans h⟩
lemma Ub.sum (n : ℕ) {q : ℕ → (Space → ℝ) → ℝ} {r : ℕ → ℝ} (h : ∀ i < n, Ub ψ (q i) (r i)) : Ub ψ (fun f => ∑ i ∈ range n, q i f) (∑ i ∈ range n, r i) := by
  induction n with
  --> h : ∀ i < 0, Ub ψ (q i) (r i)  ⊢ Ub ψ (fun f => ∑ i ∈ range 0, q i f) (∑ i ∈ range 0, r i)
  | zero => exact ⟨0, by simp [HI], by simp⟩
  --> k : (∀ i < n, Ub ψ (q i) (r i)) → Ub ψ (fun f => ∑ i ∈ range n, q i f) (∑ i ∈ range n, r i)
  --> h : ∀ i < n + 1, Ub ψ (q i) (r i)
  --> ⊢ Ub ψ (fun f => ∑ i ∈ range (n + 1), q i f) (∑ i ∈ range (n + 1), r i)
  | succ n k => simp only [sum_range_succ]; /-> ⊢ Ub ψ (fun f => ∑ i ∈ range n, q i f + q n f) (∑ i ∈ range n, r i + r n) -/ exact (k fun i _ => h i (by omega)).add (h n (by omega))
structure Gd (ψ : Cf 66 → ℝ) : Prop extends St ψ where
  p : Pauli 33 ψ
  o : ip vol ψ ψ = 1
lemma Gd.an (a : Gd ψ) {I : Finset (Fin 66)} (h : ∀ i ∈ I, ∀ j ∈ I, spn i = spn j) : An I ψ := fun i hi j hj n => a.p i j n (by simpa [spn] using h i hi j hj)
def Sp (b : Bool) : Finset (Fin 66) := {i | spn i = b}
lemma Gd.sp (a : Gd ψ) (b) : An (Sp b) ψ := a.an (by simp +contextual [Sp])
lemma sum_sp (f : Fin 66 → ℝ) : ∑ i, f i = ∑ i ∈ Sp true, f i + ∑ i ∈ Sp false, f i := by rw [← sum_fiberwise univ spn, Fintype.sum_bool]; /-> ⊢ ∑ i with spn i = true, f i + ∑ i with spn i = false, f i = ∑ i ∈ Sp true, f i + ∑ i ∈ Sp false, f i -/ rfl
lemma Slot.dh {X Y : Type} [MeasureSpace X] [MeasureSpace Y] [SFinite (vol : Measure X)] [SFinite (vol : Measure Y)] (S : Slot X Y) {ψ F} (a : L2 vol ψ) (b : L2 vol F) : HI S.ν (fun x => ip vol F (S.sl ψ x)^2) (S.den ψ F) :=
  ((S.co_l2 a b).hi (S.co_l2 a b)).cg (fun x => by rw [sq, ip_comm]; rfl) rfl
lemma Gd.pl (a : Gd ψ) {k : Space → ℝ} (l : L2 vol k) : Ub ψ (fun f => ip vol k f^2) (2*ip vol k k) :=
  ⟨_, fun i => (S1 i).dh a.l l, by have := fun b => pauli (a.sp b) a.l l; rw [a.o] at this; rw [sum_sp]; /-> this : ∀ (b : Bool), ∑ i ∈ Sp b, (S1 i).den ψ k ≤ 1 * ip vol k k  ⊢ ∑ i ∈ Sp true, (S1 i).den ψ k + ∑ i ∈ Sp false, (S1 i).den ψ k ≤ 2 * ip vol k k -/ linarith [this true, this false]⟩
lemma Gd.fin (a : Gd ψ) (μ : ℝ) (h : Ub ψ q r) (k : ∀ f, Nice f → HasCompactSupport f → μ * ip vol f f ≤ q f) : 66*μ ≤ r := by
  obtain ⟨v,b,c⟩ := h
  --> v : Fin 66 → ℝ;  b : ∀ (i : Fin 66), HI (S1 i).ν (fun x => q ((S1 i).sl ψ x)) (v i);  c : ∑ i, v i ≤ r
  have := sum_le_sum (s := univ) fun i _ => (((S1 i).hi (a.l.hi a.l)).cm μ).le (b i) fun x => k _ (a.n i x) (a.s1 i x)
  --> this : ∑ i, μ * ip vol ψ ψ ≤ ∑ i, v i
  simpa [a.o] using this.trans c
def Nb (c : ℕ) (j : Fin 66) : Finset (Fin 66) := if c = 0 then Sp (!spn j) else (Sp (spn j)).erase j
def V2 (v : Space × Space → ℝ) (ψ : Cf 66 → ℝ) (i j : Fin 66) := ∫ x, v (x i, x j) * (ψ x * ψ x)
lemma V2h {v} (b : Bd v) (a : Gd ψ) (i j) : HI vol (fun x => v (x i, x j) * (ψ x * ψ x)) (V2 v ψ i j) := .of ((b.comp (by fun_prop)).im (a.l.int a.l))
lemma mNb {c i j} : i ∈ Nb c j ↔ i ≠ j ∧ (c = 0 ↔ spn i ≠ spn j) := by
  by_cases h : c = 0 <;> simp [Nb, h, Sp, Bool.eq_not]; /-> h : c = 0  ⊢ ¬spn i = spn j → ¬i = j -/ grind
lemma pairUb (a : Gd ψ) {c : ℕ} (hc : c < 2) {v} (bv : Bd v) (M n : ℕ) {F : ℕ → Space × Space → ℝ} {o : ℕ → Space → ℝ} {ε : ℕ → ℕ → ℝ} (lF : ∀ m, L2 vol (F m)) (lo : ∀ m, L2 vol (o m))
    (no : ∀ m < n, 0 < ip vol (o m) (o m) ∧ ip vol (o m) (o m) ≤ 1) (pε : ∀ a b, 0 ≤ ε a b) (sg : ∀ m, Sg (F m) (-1) ∨ c = 0 ∧ Sg (F m) 1)
    (B : ∀ Φ, L2 vol Φ → ∑ m ∈ range M, ip vol (F m) Φ^2 ≤ (∫ p, v p * (Φ p * Φ p)) + ∑ a ∈ range n, ∑ b ∈ range n, ε a b * (ip vol (tp (o a) (o b)) Φ^2 + ip vol (tp (o b) (o a)) Φ^2)) :
    Ub ψ (fun f => (1+c) * ∑ m ∈ range M, ip vol (cT (F m) f) (cT (F m) f) - ∑ a ∈ range n, ∑ b ∈ range n, ε a b * ip vol (o b) f^2)
      (2⁻¹ * ∑ j, ∑ i ∈ Nb c j, V2 v ψ j i + (1+c) * ∑ m ∈ range M, ip vol (F m) (F m)) := by
  refine ⟨_, fun i => ((HI.sum _ fun m _ => D1_hi a.toSt (lF m) i).cm _).sub (.sum _ fun x _ => .sum _ fun b _ => ((S1 i).dh a.l (lo b)).cm _), ?_⟩
  --> ⊢ ∑ i, ((1 + ↑c) * ∑ i_1 ∈ range M, D1 ψ (F i_1) i - ∑ i_1 ∈ range n, ∑ i_2 ∈ range n, ε i_1 i_2 * (S1 i).den ψ (o i_2)) ≤ 2⁻¹ * ∑ j, ∑ i ∈ Nb c j, V2 v ψ j i + …
  let T (f : Fin 66 → Fin 66 → ℝ) := ∑ j, ∑ i ∈ Nb c j, f i j
  have Ts (f) : T f = T fun i j => f j i := sum_comm' (by simp only [mNb]; /-> f : Fin 66 → Fin 66 → ℝ  ⊢ ∀ (x y : Fin 66), x ∈ univ ∧ y ≠ x ∧ (c = 0 ↔ spn y ≠ spn x) ↔ (x ≠ y ∧ (c = 0 ↔ spn x ≠ spn y)) ∧ y ∈ univ -/ grind)
  have Tm (n) (f : ℕ → Fin 66 → Fin 66 → ℝ) : T (fun i j => ∑ m ∈ range n, f m i j) = ∑ m ∈ range n, T (f m) := by
    simp only [T]; rw [sum_comm]; sc; /-> x✝¹ : Fin 66;  x✝ : x✝¹ ∈ univ  ⊢ ∑ x ∈ Nb c x✝¹, ∑ m ∈ range n, f m x x✝¹ = ∑ x ∈ range n, ∑ i ∈ Nb c x✝¹, f x i x✝¹ -/ exact sum_comm
  have Ta (f g) : T (fun i j => f i j + g i j) = T f + T g := by simp only [T, sum_add_distrib]
  have Tc (r f) : T (fun i j => r * f i j) = r * T f := by simp only [T, mul_sum]
  have h1 : T (fun i j => ∑ m ∈ range M, D2 ψ (F m) i j) ≤ T fun i j => V2 v ψ i j + ∑ a ∈ range n, ∑ b ∈ range n, ε a b * (D2 ψ (tp (o a) (o b)) i j + D2 ψ (tp (o a) (o b)) j i) := by
    refine sum_le_sum fun j _ => sum_le_sum fun i h => ?_
    --> j : Fin 66;  x✝ : j ∈ univ;  i : Fin 66;  h : i ∈ Nb c j
    --> ⊢ (fun i j => ∑ m ∈ range M, D2 ψ (F m) i j) i j ≤ (fun i j => …) i j
    have h := (mNb.1 h).1
    --> h : i ≠ j
    have k {F} (l : L2 vol F) := ((S2 h).dh a.l l).cg (fun _ => rfl) (D2_eq a.l l h)
    --> k : ∀ {F : Space × Space → ℝ}, L2 vol F → HI (S2 h).ν (fun x => ip vol F ((S2 h).sl ψ x) ^ 2) (D2 ψ F i j)
    simp only [D2_sw a.l (lo _) (lo _) h.symm]
    --> ⊢ ∑ m ∈ range M, D2 ψ (F m) i j ≤ V2 v ψ i j + ∑ x ∈ range n, ∑ x_1 ∈ range n, ε x x_1 * (D2 ψ (tp (o x) (o x_1)) i j + D2 ψ (tp (o x_1) (o x)) i j)
    refine (HI.sum _ fun m _ => k (lF m)).le (((S2 h).hi (V2h bv a i j)).add (.sum _ fun x _ => .sum _ fun y _ => ((k (Lt (lo x) (lo y))).add (k (Lt (lo y) (lo x)))).cm _)) fun x => (B _ (a.l2 h x)).trans_eq ?_
    --> x : Cf 66  ⊢ (long)
    congr 2; ext y; /-> y : Space × Space  ⊢ v y * ((S2 h).sl ψ x y * (S2 h).sl ψ x y) = v ((S2 h).put x y i, (S2 h).put x y j) * (ψ ((S2 h).put x y) * ψ ((S2 h).put x y)) -/ simp [S2, Slot.sl, h.symm]
  rw [Ta, Ts (V2 v ψ)] at h1; simp only [Tm, Tc, Ta] at h1
  --> h1 : ∑ m ∈ range M, T (D2 ψ (F m)) ≤ (T fun i j => V2 v ψ j i) + ∑ x ∈ range n, ∑ x_1 ∈ range n, ε x x_1 * (T (D2 ψ (tp (o x) (o x_1))) + T fun i j => D2 ψ (tp (o x) (o x_1)) j i)
  have h2 : ∑ m ∈ range M, (2*(1+c)) * (∑ i, D1 ψ (F m) i - ip vol (F m) (F m)) ≤ ∑ m ∈ range M, T (D2 ψ (F m)) := sum_le_sum fun m _ => by
    --> m : ℕ;  x✝ : m ∈ range M  ⊢ 2 * (1 + ↑c) * (∑ i, D1 ψ (F m) i - ip vol (F m) (F m)) ≤ T (D2 ψ (F m))
    have e (b) : ∑ j ∈ Sp b, ∑ i ∈ Nb c j, D2 ψ (F m) i j = ∑ j ∈ Sp b, ∑ i ∈ (if c = 0 then Sp (!b) else (Sp b).erase j), D2 ψ (F m) i j := by
      sc j h; /-> j : Fin 66;  h : j ∈ Sp b  ⊢ ∑ i ∈ Nb c j, D2 ψ (F m) i j = ∑ i ∈ if c = 0 then Sp !b else (Sp b).erase j, D2 ψ (F m) i j -/ simp only [Nb, (mem_filter.1 h).2]
    simp only [T, sum_sp, e]
    --> ⊢ 2 * (1 + ↑c) * (∑ i ∈ Sp true, D1 ψ (F m) i + ∑ i ∈ Sp false, D1 ψ (F m) i - ip vol (F m) (F m)) ≤ ∑ j ∈ Sp true, ∑ i ∈ if c = 0 then Sp !true else (Sp true).erase j, D2 ψ (F m) i j + ∑ j ∈ Sp false, ∑ i ∈ if c = 0 then Sp !false else (Sp false).erase j, D2 ψ (F m) i j
    interval_cases c
    --> hc : 0 < 2;  sg : ∀ (m : ℕ), Sg (F m) (-1) ∨ 0 = 0 ∧ Sg (F m) 1
    --> e : ∀ (b : Bool), ∑ j ∈ Sp b, ∑ i ∈ Nb 0 j, D2 ψ (F m) i j = ∑ j ∈ Sp b, ∑ i ∈ if 0 = 0 then Sp !b else (Sp b).erase j, D2 ψ (F m) i j
    --> ⊢ 2 * (1 + ↑0) * … ≤ ∑ j ∈ Sp true, ∑ i ∈ if 0 = 0 then Sp !true else (Sp true).erase j, D2 ψ (F m) i j + ∑ j ∈ Sp false, ∑ i ∈ if 0 = 0 then Sp !false else (Sp false).erase j, D2 ψ (F m) i j
    · obtain ⟨s, x, y⟩ : ∃ s, s*s = 1 ∧ Sg (F m) s := (sg m).elim (fun h => ⟨_, by simp, h⟩) fun h => ⟨_, by simp, h.2⟩
      have q (b) := Qopp (a.sp (!b)) (a.sp b) (by cases b <;> simp [Sp] <;> grind) a.l (lF m) x y
      --> q : ∀ (b : Bool), ∑ i ∈ Sp !b, D1 ψ (F m) i + ∑ i ∈ Sp b, D1 ψ (F m) i - ip vol ψ ψ * ip vol (F m) (F m) ≤ ∑ j ∈ Sp b, ∑ i ∈ Sp !b, D2 ψ (F m) i j
      have x := q true; have y := q false
      --> x : ∑ i ∈ Sp !true, D1 ψ (F m) i + ∑ i ∈ Sp true, D1 ψ (F m) i - ip vol ψ ψ * ip vol (F m) (F m) ≤ ∑ j ∈ Sp true, ∑ i ∈ Sp !true, D2 ψ (F m) i j
      --> y : ∑ i ∈ Sp !false, D1 ψ (F m) i + ∑ i ∈ Sp false, D1 ψ (F m) i - ip vol ψ ψ * ip vol (F m) (F m) ≤ ∑ j ∈ Sp false, ∑ i ∈ Sp !false, D2 ψ (F m) i j
      simp only [a.o, Bool.not_true, Bool.not_false, if_true, Nat.cast_zero] at x y ⊢; /-> x : ∑ x ∈ Sp false, D1 ψ (F m) x + ∑ x ∈ Sp true, D1 ψ (F m) x - 1 * ip vol (F m) (F m) ≤ ∑ x ∈ Sp true, ∑ x_1 ∈ Sp false, D2 ψ (F m) x_1 x;  y : ∑ x ∈ Sp true, D1 ψ (F m) x + ∑ x ∈ Sp false, D1 ψ (F m) x - 1 * ip vol (F m) (F m) ≤ ∑ x ∈ Sp false, ∑ x_1 ∈ Sp true, D2 ψ (F m) x_1 x  ⊢ 2 * (1 + 0) * … ≤ ∑ x ∈ Sp true, ∑ x_1 ∈ Sp false, D2 ψ (F m) x_1 x + ∑ x ∈ Sp false, ∑ x_1 ∈ Sp true, D2 ψ (F m) x_1 x -/ linarith
    --> hc : 1 < 2;  sg : ∀ (m : ℕ), Sg (F m) (-1) ∨ 1 = 0 ∧ Sg (F m) 1
    --> e : ∀ (b : Bool), ∑ j ∈ Sp b, ∑ i ∈ Nb 1 j, D2 ψ (F m) i j = ∑ j ∈ Sp b, ∑ i ∈ if 1 = 0 then Sp !b else (Sp b).erase j, D2 ψ (F m) i j
    --> ⊢ 2 * (1 + ↑1) * … ≤ ∑ j ∈ Sp true, ∑ i ∈ if 1 = 0 then Sp !true else (Sp true).erase j, D2 ψ (F m) i j + ∑ j ∈ Sp false, ∑ i ∈ if 1 = 0 then Sp !false else (Sp false).erase j, D2 ψ (F m) i j
    · have q (b) := Qsame (a.sp b) a.l (lF m) ((sg m).resolve_right (by simp))
      --> q : ∀ (b : Bool), 4 * ∑ i ∈ Sp b, D1 ψ (F m) i - 2 * (ip vol ψ ψ * ip vol (F m) (F m)) ≤ ∑ j ∈ Sp b, ∑ i ∈ (Sp b).erase j, D2 ψ (F m) i j
      simp only [a.o, one_ne_zero, if_false, Nat.cast_one] at q ⊢; /-> q : ∀ (b : Bool), 4 * ∑ i ∈ Sp b, D1 ψ (F m) i - 2 * (1 * ip vol (F m) (F m)) ≤ …  ⊢ 2 * (1 + 1) * … ≤ ∑ x ∈ Sp true, ∑ x_1 ∈ (Sp true).erase x, D2 ψ (F m) x_1 x + ∑ x ∈ Sp false, ∑ x_1 ∈ (Sp false).erase x, D2 ψ (F m) x_1 x -/ linarith [q true, q false]
  have h3 : ∑ a ∈ range n, ∑ b ∈ range n, ε a b * (T (D2 ψ (tp (o a) (o b))) + T fun i j => D2 ψ (tp (o a) (o b)) j i) ≤ ∑ a ∈ range n, ∑ b ∈ range n, 2*∑ j, ε a b * (S1 j).den ψ (o b) :=
    sum_le_sum fun x hx => sum_le_sum fun y hy => by
      --> x : ℕ;  hx : x ∈ range n;  y : ℕ;  hy : y ∈ range n
      --> ⊢ ε x y * (T (D2 ψ (tp (o x) (o y))) + T fun i j => D2 ψ (tp (o x) (o y)) j i) ≤ 2 * ∑ j, ε x y * (S1 j).den ψ (o y)
      have : T (D2 ψ (tp (o x) (o y))) ≤ ∑ j, (S1 j).den ψ (o y) := sum_le_sum fun j _ =>
        (cpauli (a.an (by simp only [mNb]; intro i p k q; have := p.2.symm.trans q.2; revert this; cases spn i <;> cases spn j <;> cases spn k <;> simp)) (by simp [mNb]) a.toSt (lo x) (lo y) (no x (mem_range.1 hx)).1 (no y (mem_range.1 hy)).1).trans (mul_le_of_le_one_left (ip_nn _ _) (no x (mem_range.1 hx)).2)
      rw [← Ts (D2 ψ _), ← mul_sum]; /-> ⊢ ε x y * (T (D2 ψ (tp (o x) (o y))) + T (D2 ψ (tp (o x) (o y)))) ≤ 2 * (ε x y * ∑ i, (S1 i).den ψ (o y)) -/ nlinarith [pε x y]
  simp only [sum_sub_distrib, ← mul_sum, sum_comm (s := (univ : Finset (Fin 66))) (t := range _)] at h2 h3 ⊢
  --> h2 : 2 * (1 + ↑c) * (∑ x ∈ range M, ∑ i, D1 ψ (F x) i - ∑ x ∈ range M, ip vol (F x) (F x)) ≤ ∑ m ∈ range M, T (D2 ψ (F m))
  --> h3 : … ≤ 2 * ∑ i ∈ range n, ∑ i_1 ∈ range n, ε i i_1 * ∑ i, (S1 i).den ψ (o i_1)
  --> ⊢ (1 + ↑c) * ∑ y ∈ range M, ∑ x, D1 ψ (F y) x - ∑ x ∈ range n, ∑ x_1 ∈ range n, ε x x_1 * ∑ i, (S1 i).den ψ (o x_1) ≤ …
  simp only [T] at h1 h2 h3; linarith
def Qv (V f : Space → ℝ) := ∫ x, V x * (f x * f x)
lemma Vn_i {f} (n : Nice f) (s : HasCompactSupport f) (Z R) : HI vol (fun x => Vn Z R x * (f x * f x)) (Qv (Vn Z R) f) :=
  .of ((HI.sum (range 15) fun A _ => (HI.of (ci1 n s (R A)).1).cm (Z A)).cg (fun x => by simp only [Vn, sum_mul, mul_assoc]) rfl).1
lemma mainUb {Z R En} (M : Mol Z R En) (a : Gd ψ) {v W} (bv : Bd v) (bW : Bd W) (C : ℝ)
    (h : ∀ x : Cf 66, (∀ i j, j ≠ i → 0 < ds (x i) (x j)) → 2⁻¹ * ∑ i, ∑ j ∈ univ.erase i, v (x i, x j) + ∑ i, W (x i) + C ≤ 2⁻¹ * ∑ i, ∑ j ∈ univ.erase i, ‖x i-x j‖⁻¹) :
    Ub ψ (fun f => 2⁻¹ * kin f f + Qv W f - Qv (Vn Z R) f) ((molecule 66 33 nuclei).energy ψ - En - C - ∑ c ∈ range 2, 2⁻¹ * ∑ j, ∑ i ∈ Nb c j, V2 v ψ j i) := by
  have o := a.l.hi a.l; rw [a.o] at o
  --> o : HI vol (fun x => ψ x * ψ x) 1
  have w (i : Fin 66) : HI vol (fun x => W (x i) * (ψ x * ψ x)) _ := .of ((bW.comp (measurable_pi_apply i)).im o.1)
  --> w : ∀ (i : Fin 66), HI vol (fun x => W (x i) * (ψ x * ψ x)) (∫ (x : Cf 66), W (x i) * (ψ x * ψ x))
  have n (i : Fin 66) : HI vol (fun x => Vn Z R (x i) * (ψ x * ψ x)) _ := .of ((HI.sum (range 15) fun A _ => (HI.of (a.ci i (fun _ => R A) measurable_const fun _ _ => rfl)).cm (Z A)).cg (fun x => by simp only [Vn, sum_mul, mul_assoc]) rfl).1
  --> n : ∀ (i : Fin 66), HI vol (fun x => Vn Z R (x i) * (ψ x * ψ x)) (∫ (x : Cf 66), Vn Z R (x i) * (ψ x * ψ x))
  have e := (HI.sum univ fun i _ => HI.sum (univ.erase i) fun j k => HI.of (a.ci i (fun x => x j) (by fun_prop) (by simp [ne_of_mem_erase k]))).cm 2⁻¹
  --> e : HI vol (fun x => 2⁻¹ * ∑ i, ∑ i_1 ∈ univ.erase i, ‖x i - x i_1‖⁻¹ * (ψ x * ψ x)) (2⁻¹ * ∑ i, ∑ i_1 ∈ univ.erase i, ∫ (x : Cf 66), ‖x i - x i_1‖⁻¹ * (ψ x * ψ x))
  have l := (((HI.sum univ fun i _ => HI.sum (univ.erase i) fun j _ => V2h bv a i j).cm 2⁻¹).add (HI.sum univ fun i _ => w i)).add (o.cm C)
  --> l : HI vol (fun x => 2⁻¹ * ∑ i, ∑ i_1 ∈ univ.erase i, v (x i, x i_1) * (ψ x * ψ x) + ∑ i, W (x i) * (ψ x * ψ x) + C * (ψ x * ψ x)) ((2⁻¹ * ∑ i, ∑ i_1 ∈ univ.erase i, V2 v ψ i i_1 + ∑ i, ∫ (x : Cf 66), W (x i) * (ψ x * ψ x)) + C * 1)
  have le := integral_mono_ae l.1 e.1 (by
    --> ⊢ (fun x => 2⁻¹ * ∑ i, ∑ i_1 ∈ univ.erase i, v (x i, x i_1) * (ψ x * ψ x) + ∑ i, W (x i) * (ψ x * ψ x) + C * (ψ x * ψ x)) ≤ᵐ[vol] fun x => 2⁻¹ * ∑ i, ∑ i_1 ∈ univ.erase i, ‖x i - x i_1‖⁻¹ * (ψ x * ψ x)
    have : ∀ᵐ x : Cf 66, ∀ i j, j ≠ i → 0 < ds (x i) (x j) := by simp only [ae_all_iff]; /-> ⊢ ∀ (i i_1 : Fin 66), i_1 ≠ i → ∀ᵐ (a : Cf 66), 0 < ds (a i) (a i_1) -/ exact fun i j => ae_ij
    filter_upwards [this] with x k; simp only [← sum_mul]; /-> x : Cf 66;  k : ∀ (i j : Fin 66), j ≠ i → 0 < ds (x i) (x j)  ⊢ 2⁻¹ * ((∑ i, ∑ i_1 ∈ univ.erase i, v (x i, x i_1)) * (ψ x * ψ x)) + (∑ i, W (x i)) * (ψ x * ψ x) + C * (ψ x * ψ x) ≤ 2⁻¹ * ((∑ i, ∑ i_1 ∈ univ.erase i, ‖x i - x i_1‖⁻¹) * (ψ x * ψ x)) -/ linarith [mul_le_mul_of_nonneg_right (h x k) (mul_self_nonneg (ψ x))])
  --> le : ∫ (x : Cf 66), 2⁻¹ * ∑ i, ∑ i_1 ∈ univ.erase i, v (x i, x i_1) * (ψ x * ψ x) + ∑ i, W (x i) * (ψ x * ψ x) + C * (ψ x * ψ x) ≤ ∫ (x : Cf 66), 2⁻¹ * ∑ i, ∑ i_1 ∈ univ.erase i, ‖x i - x i_1‖⁻¹ * (ψ x * ψ x)
  rw [l.2, e.2] at le
  --> le : (2⁻¹ * ∑ i, ∑ i_1 ∈ univ.erase i, V2 v ψ i i_1 + ∑ i, ∫ (x : Cf 66), W (x i) * (ψ x * ψ x)) + C * 1 ≤ 2⁻¹ * ∑ i, ∑ i_1 ∈ univ.erase i, ∫ (x : Cf 66), ‖x i - x i_1‖⁻¹ * (ψ x * ψ x)
  refine ⟨_, fun i => ((((a.ke i).cm 2⁻¹).add ((S1 i).hi (w i))).sub ((S1 i).hi (n i))).cg (fun x => by simp [Qv, S1, Slot.sl]) rfl, ?_⟩
  --> ⊢ ∑ i, ((2⁻¹ * KE ψ i + ∫ (x : Cf 66), W (x i) * (ψ x * ψ x)) - ∫ (x : Cf 66), Vn Z R (x i) * (ψ x * ψ x)) ≤ … - …
  rw [en_eq (fun _ => rfl) a.toSt.pl (((e.sub (HI.sum univ fun i _ => n i)).add (o.cm En)).cg (fun x => by simp only [M.e, ← sum_mul]; ring) rfl)]
  --> ⊢ … ≤ 2⁻¹ * ∑ i, KE ψ i + (((2⁻¹ * ∑ i, ∑ i_1 ∈ univ.erase i, ∫ (x : Cf 66), ‖x i - x i_1‖⁻¹ * (ψ x * ψ x)) - ∑ i, ∫ (x : Cf 66), Vn Z R (x i) * (ψ x * ψ x)) + En * 1) - En - C - …
  have k (i) : ∑ j ∈ univ.erase i, V2 v ψ i j = ∑ j ∈ Nb 0 i, V2 v ψ i j + ∑ j ∈ Nb 1 i, V2 v ψ i j := by
    rw [← sum_union (by simp only [disjoint_left, mNb]; grind)]; refine sum_congr ?_ fun _ _ => rfl; ext; simp only [mem_union, mNb]; /-> ⊢ a✝ ∈ univ.erase i ↔ a✝ ≠ i ∧ (True ↔ spn a✝ ≠ spn i) ∨ a✝ ≠ i ∧ (1 = 0 ↔ spn a✝ ≠ spn i) -/ grind
  simp only [k, sum_add_distrib] at le
  --> le : (2⁻¹ * (∑ x, ∑ i ∈ Nb 0 x, V2 v ψ x i + ∑ x, ∑ i ∈ Nb 1 x, V2 v ψ x i) + …) + C * 1 ≤ …
  simp only [sum_add_distrib, sum_sub_distrib, ← mul_sum, sum_range_succ, sum_range_zero]; /-> ⊢ (2⁻¹ * ∑ i, KE ψ i + ∑ x, ∫ (x_1 : Cf 66), W (x_1 x) * (ψ x_1 * ψ x_1)) - ∑ x, ∫ (x_1 : Cf 66), Vn Z R (x_1 x) * (ψ x_1 * ψ x_1) ≤ 2⁻¹ * ∑ i, KE ψ i + ((… - ∑ x, ∫ (x_1 : Cf 66), Vn Z R (x_1 x) * (ψ x_1 * ψ x_1)) + En * 1) - En - C - 2⁻¹ * (0 + ∑ j, ∑ i ∈ Nb 0 j, V2 v ψ j i + ∑ j, ∑ i ∈ Nb 1 j, V2 v ψ j i) -/ linarith
end
end
end
section
open MeasureTheory Real Finset Function
noncomputable section
namespace Numerics
def pt (f : ℕ → ℝ) : Space := .toLp 2 fun i => f i
@[simp] lemma pt_a (f) (i : Fin 3) : pt f i = f i := rfl
lemma ds_pt (f g) : ds (pt f) (pt g) = d2 (f 0-g 0) (f 1-g 1) (f 2-g 2) := by simp [ds, d2, Fin.sum_univ_three, sq]
def SX (s : ℕ) := pt (sx s)
def RN (s : ℕ) := pt (nR s)
lemma sd_eq (s t) : sd s t = ds (SX s) (SX t) := (ds_pt _ _).symm
lemma nd_eq (s t) : nd s t = ds (RN s) (RN t) := (ds_pt _ _).symm
lemma SX_eq {s} (h : si s < 15) : SX s = RN (si s) := by unfold SX RN sx; /-> ⊢ (pt fun x => if si s < 15 then nR (si s) x else sc0 s x) = pt (nR (si s)) -/ simp only [h, if_true]
lemma sa_p (s) : 0 < sa s := lt_max_of_lt_right (by norm_num)
lemma p32_eq (x) : p32 x = √x^3 := by
  rcases le_total 0 x with h|h
  · rw [p32, pow_succ, sq_sqrt h]
  · simp [p32, sqrt_eq_zero_of_nonpos h]
lemma mom_eq (n u s) : mom n u s = mo n u s := by
  induction n using Nat.twoStepInduction with
  --> ⊢ mom 0 u s = mo 0 u s
  | zero => rw [mom]; /-> ⊢ (if 0 = 0 then 1 else if 0 = 1 then u else if 0 = 2 then u * u + s else u * mom (0 - 1) u s + ↑(0 - 1) * s * mom (0 - 2) u s) = mo 0 u s -/ simp [mo]
  --> ⊢ mom 1 u s = mo 1 u s
  | one => rw [mom]; /-> ⊢ (if 1 = 0 then 1 else if 1 = 1 then u else if 1 = 2 then u * u + s else u * mom (1 - 1) u s + ↑(1 - 1) * s * mom (1 - 2) u s) = mo 1 u s -/ simp [mo]
  --> a : mom n u s = mo n u s;  b : mom (n + 1) u s = mo (n + 1) u s  ⊢ mom (n + 2) u s = mo (n + 2) u s
  | more n a b => rw [mom]; /-> ⊢ (if n + 2 = 0 then 1 else if n + 2 = 1 then u else if n + 2 = 2 then u * u + s else u * mom (n + 2 - 1) u s + ↑(n + 2 - 1) * s * mom (n + 2 - 2) u s) = mo (n + 2) u s -/ by_cases h : n = 0 <;> simp [mo, a, b, h]
lemma os_eq (k l u d s) : os k l u d s = OS k l u d s := by
  induction l generalizing k with
  --> ⊢ os k 0 u d s = OS k 0 u d s
  | zero => rw [os]; /-> ⊢ (if 0 = 0 then mom k u s else os (k + 1) (0 - 1) u d s + d * os k (0 - 1) u d s) = OS k 0 u d s -/ simp [OS, mom_eq]
  --> h : ∀ (k : ℕ), os k l u d s = OS k l u d s  ⊢ os k (l + 1) u d s = OS k (l + 1) u d s
  | succ l h => rw [os]; /-> ⊢ (if l + 1 = 0 then mom k u s else os (k + 1) (l + 1 - 1) u d s + d * os k (l + 1 - 1) u d s) = OS k (l + 1) u d s -/ simp [OS, h]
lemma o1_eq (k l b c ab ca p) : o1 k l b c ab ca p = OS k l ((c*ca-b*ab)*p) ab (p/2) := by
  rw [o1]; split_ifs with h
  --> h : k + l = 0  ⊢ 1 = OS k l ((c * ca - b * ab) * p) ab (p / 2)
  · simp at h; /-> h : k = 0 ∧ l = 0 -/ simp [h, OS, mo]
  --> h : ¬k + l = 0
  --> ⊢ os k l ((c * ca - b * ab) * p) ab (p / 2) = OS k l ((c * ca - b * ab) * p) ab (p / 2)
  · exact os_eq ..
lemma pr3 (f : ℕ → ℝ) : ∏ x ∈ range 3, f x = f 0*f 1*f 2 := by simp [prod_range_succ]
def Gs (s : ℕ) (k : ℕ → ℕ) := G (sa s) (SX s) fun x => k x
lemma Gs_n (s k) : Nice (Gs s k) := G_n (sa_p s) _ _
lemma hi_sh (s t k l) {c} (h : 0 ≤ c) (C) : HI vol (fun x => Gs s k x * Gs t l x * Ex c (pt C) x)
    (pre (sa s) (sa t) c (sd s t) (ds (SX s) (pt C)) (ds (SX t) (pt C)) (1/(sa s+sa t+c)) * ∏ x ∈ range 3, o1 (k x) (l x) (sa t) c (sdx s t x) (C x-sx s x) (1/(sa s+sa t+c))) := by
  refine (hi_G (by linarith [sa_p s, sa_p t]) ..).cg (fun _ => rfl) ?_
  --> ⊢ … * … = I3 (sa s) (SX s) (fun x => k ↑x) (sa t) (SX t) (fun x => l ↑x) c (pt C)
  rw [I3, pre, prod_range, p32_eq, PI, mul_one_div π, sd_eq]; congr 1
  --> ⊢ √(π / (sa s + sa t + c)) ^ 3 * rexp (-(sa s * sa t * ds (SX s) (SX t) + c * (sa s * ds (SX s) (pt C) + sa t * ds (SX t) (pt C))) * (1 / (sa s + sa t + c))) = √(π / (sa s + sa t + c)) ^ 3 * rexp (-(sa s * sa t * ds (SX s) (SX t) + sa s * c * ds (SX s) (pt C) + sa t * c * ds (SX t) (pt C)) / (sa s + sa t + c))
  · congr 2; /-> ⊢ … * (1 / (sa s + sa t + c)) = … / (sa s + sa t + c) -/ ring
  --> ⊢ ∏ i, o1 (k ↑i) (l ↑i) (sa t) c (sdx s t ↑i) (C ↑i - sx s ↑i) (1 / (sa s + sa t + c)) = ∏ i, OS (k ↑i) (l ↑i) ((sa t * ((SX t).ofLp i - (SX s).ofLp i) + c * ((pt C).ofLp i - (SX s).ofLp i)) / (sa s + sa t + c)) ((SX s).ofLp i - (SX t).ofLp i) (1 / (sa s + sa t + c) / 2)
  · refine prod_congr rfl fun x _ => ?_; simp only [o1_eq, sdx, SX, pt_a]; congr 1; /-> x : Fin 3;  x✝ : x ∈ univ  ⊢ (c * (C ↑x - sx s ↑x) - sa t * (sx s ↑x - sx t ↑x)) * (1 / (sa s + sa t + c)) = (sa t * (sx t ↑x - sx s ↑x) + c * (C ↑x - sx s ↑x)) / (sa s + sa t + c) -/ ring
def Dd (i y s : ℕ) := Gs (gs i) (kd i y s)
def Dg (i : ℕ) := Gs (gs i) (gk i)
lemma kd1 (i) : kd i 0 1 = gk i := by ext; /-> ⊢ kd i 0 1 x✝ = gk i x✝ -/ simp [kd]
lemma Dd1 (i) : Dd i 0 1 = Dg i := by rw [Dd, kd1, Dg]
lemma Dg_n (i) : Nice (Dg i) := Gs_n _ _
lemma Dg_l (i) : L2 vol (Dg i) := (Dg_n i).l
lemma Dd_l (i y s) : L2 vol (Dd i y s) := (Gs_n _ _).l
lemma ovd_eq (i y s j z t) : ip vol (Dd i y s) (Dd j z t) = ovd i y s j z t :=
  ((hi_sh (gs i) (gs j) (kd i y s) (kd j z t) le_rfl 0).cg (by simp [Dd]) (by simp [ovd, spre, sp, pre, o1])).2
lemma ov_eq (i j) : ip vol (Dg i) (Dg j) = ov i j := by rw [ov, ← ovd_eq, Dd1, Dd1]
def TE (j : ℕ) := Ex (sa (ts j)) (SX (ts j))
lemma TE_n (j) : Nice (TE j) := by rw [TE, ← G0]; /-> ⊢ Nice (G (sa (ts j)) (SX (ts j)) 0) -/ exact G_n (sa_p _) _ _
def Uf (x : Space) := ∑ v ∈ range (NU+1), vw v * Ex (va v) (SX (ts v)) x
def Df (x : Space) := ∑ v ∈ range NV, cd v * TE v x
lemma va_p (v) : 0 ≤ va v := by unfold va; split_ifs; /-> h✝ : v < NU  ⊢ 0 ≤ sa (ts v) -/ exacts [(sa_p _).le, le_rfl]
lemma Uf_b : Bd Uf := .sum fun v _ => (Bd.c _).mul (Ex_bd (va_p v) _)
lemma Df_b : Bd Df := .sum fun v _ => (Bd.c _).mul (TE_n v).b
lemma Df_p (x) : 0 ≤ Df x := sum_nonneg fun v _ => mul_nonneg (by unfold cd; positivity) (Ex_pos _ _ _).le
lemma sum_tr {n m} (h : n ≤ m) (f : ℕ → ℝ) (z : ∀ i, ¬ i < n → f i = 0) : ∑ i ∈ range m, f i = ∑ i ∈ range n, f i :=
  (sum_subset (range_mono h) fun i _ q => z i (by simpa using q)).symm
lemma Uf_eq {n} (h : NU ≤ n) (x) : Uf x = ∑ j ∈ range n, cu j * TE j x + mu := by
  rw [Uf, sum_range_succ, sum_tr h _ (by intro i h; simp [cu, h])]; congr 1
  --> ⊢ ∑ x_1 ∈ range NU, vw x_1 * Ex (va x_1) (SX (ts x_1)) x = ∑ i ∈ range NU, cu i * TE i x
  · sc i h; /-> i : ℕ;  h : i ∈ range NU  ⊢ vw i * Ex (va i) (SX (ts i)) x = cu i * TE i x -/ simp [vw, va, mem_range.1 h, TE]
  --> ⊢ vw NU * Ex (va NU) (SX (ts NU)) x = mu
  · simp [vw, va]
lemma sum_dm (n m : ℕ) (f : ℕ → ℕ → ℝ) : ∑ s ∈ range (n*m), f (s/m) (s%m) = ∑ i ∈ range n, ∑ j ∈ range m, f i j := by
  induction n with
  | zero => simp
  | succ n h =>
    rw [add_one_mul, sum_range_add, h, sum_range_succ]; congr 1; sc j k
    have k := mem_range.1 k
    rw [Nat.mul_add_mod_self_right, Nat.mod_eq_of_lt k, add_comm, Nat.add_mul_div_right _ _ (by omega), Nat.div_eq_of_lt k, zero_add]
lemma ifz (a b : ℝ) [Decidable (a = 0)] : (if a = 0 then 0 else a*b) = a*b := by split_ifs with h <;> simp [h]
lemma Qh {V f} (b : Bd V) (l : L2 vol f) : HI vol (fun x => V x * (f x * f x)) (Qv V f) := .of (b.im (l.int l))
def QF (n : ℕ) (a : ℕ → ℝ) (M : ℕ → ℕ → ℝ) := ∑ i ∈ range n, ∑ j ∈ range n, a i * M i j * a j
def vm (n : ℕ) (a : ℕ → ℝ) (M : ℕ → ℕ → ℝ) (j : ℕ) := ∑ i ∈ range n, a i * M i j
lemma QF_e (n a M) : QF n a M = ∑ i ∈ range n, a i * ∑ j ∈ range n, a j * M i j := by simp only [QF, mul_sum]; sc; sc; ring
lemma QF_add (n a) (M N : ℕ → ℕ → ℝ) : QF n a (fun i j => M i j + N i j) = QF n a M + QF n a N := by simp only [QF, mul_add, add_mul, sum_add_distrib]
lemma QF_sub (n a) (M N : ℕ → ℕ → ℝ) : QF n a (fun i j => M i j - N i j) = QF n a M - QF n a N := by simp only [QF, mul_sub, sub_mul, sum_sub_distrib]
lemma QF_cm (n a c) (M : ℕ → ℕ → ℝ) : QF n a (fun i j => c * M i j) = c * QF n a M := by simp only [QF, mul_sum]; sc; sc; ring
lemma QF_dv (n a c) (M : ℕ → ℕ → ℝ) : QF n a (fun i j => M i j / c) = QF n a M / c := by simp only [div_eq_inv_mul, QF_cm]
lemma QF_sum (n a) (s : Finset ℕ) (M : ℕ → ℕ → ℕ → ℝ) : QF n a (fun i j => ∑ k ∈ s, M k i j) = ∑ k ∈ s, QF n a (M k) := by
  simp only [QF, mul_sum, sum_mul]; rw [sum_comm (s := s)]; sc; exact sum_comm
lemma QF_mul (n a) (p q : ℕ → ℝ) : QF n a (fun i j => p i * q j) = (∑ i ∈ range n, a i * p i) * ∑ i ∈ range n, a i * q i := by rw [QF, sum_mul_sum]; sc; sc; ring
lemma QF_dg (n a) (d : ℕ → ℝ) : QF n a (fun i j => if i = j then d i else 0) = ∑ i ∈ range n, d i * a i^2 := by unfold QF; sc i h; simp [mem_range.1 h]; ring
lemma QF_cg {n a M N} (h : ∀ i < n, ∀ j < n, M i j = N i j) : QF n a M = QF n a N := by unfold QF; sc i p; sc j q; rw [h i (mem_range.1 p) j (mem_range.1 q)]
lemma vm_s (n a M) (s : Finset ℕ) (y : ℕ → ℝ) : ∑ i ∈ range n, a i * ∑ j ∈ s, M i j * y j = ∑ j ∈ s, vm n a M j * y j := by
  simp only [vm, mul_sum, sum_mul, mul_assoc]; /-> ⊢ ∑ x ∈ range n, ∑ i ∈ s, a x * (M x i * y i) = ∑ j ∈ s, ∑ x ∈ range n, a x * (M x j * y j) -/ exact sum_comm
lemma swp (s t : Finset ℕ) (a b : ℕ → ℝ) (M : ℕ → ℕ → ℝ) : ∑ i ∈ s, a i * ∑ j ∈ t, b j * M i j = ∑ j ∈ t, b j * ∑ i ∈ s, a i * M i j := by
  simp only [mul_sum]; rw [sum_comm]; sc; sc; ring
lemma Qg {X : Type} [MeasurableSpace X] {μ : Measure X} {f : ℕ → X → ℝ} (l : ∀ i, L2 μ (f i)) (n a) : ip μ (lc (range n) a f) (lc (range n) a f) = QF n a fun i j => ip μ (f i) (f j) := by rw [ip_ll l l, QF_e]
lemma Qw {X : Type} [MeasurableSpace X] {μ : Measure X} {f : ℕ → X → ℝ} {w : X → ℝ} {M : ℕ → ℕ → ℝ} (l : ∀ i j, HI μ (fun x => w x * (f i x * f j x)) (M i j)) (n a b) :
    HI μ (fun x => w x * (lc (range n) a f x * lc (range n) b f x)) (∑ i ∈ range n, ∑ j ∈ range n, a i * M i j * b j) :=
  (HI.sum (range n) fun i _ => HI.sum (range n) fun j _ => (l i j).cm (a i*b j)).cg (fun x => by rw [lc, lc, sum_mul_sum]; simp only [mul_sum]; sc; sc; ring) (by sc; sc; /-> x✝² : x✝³ ∈ range n;  x✝ : x✝¹ ∈ range n  ⊢ a x✝³ * M x✝³ x✝¹ * b x✝¹ = a x✝³ * b x✝¹ * M x✝³ x✝¹ -/ ring)
lemma Ph_s (s u) : Ph s u = u * boys 0 (s*u^2) := by
  have := intervalIntegral.smul_integral_comp_mul_left (a := 0) (b := 1) (fun v => exp (-s*v^2)) u
  --> this : u • ∫ (x : ℝ) in 0..1, rexp (-s * (u * x) ^ 2) = ∫ (x : ℝ) in u * 0..u * 1, rexp (-s * x ^ 2)
  rw [mul_zero, mul_one] at this; rw [Ph, ← this, boys, smul_eq_mul]; congr 2; ext; simp; /-> this : u • ∫ (x : ℝ) in 0..1, rexp (-s * (u * x) ^ 2) = ∫ (x : ℝ) in 0..u, rexp (-s * x ^ 2)  ⊢ s * (u * x✝) ^ 2 = s * u ^ 2 * x✝ ^ 2 -/ ring
lemma cou_b {s} (h : 0 < s) (r) : cou s r = 2/√(π*s) * boys 0 (r/s) := by
  rw [cou, Ph_s, inv_pow, sq_sqrt h.le, sqrt_mul pi_pos.le]; /-> ⊢ 2 / √π * ((√s)⁻¹ * boys 0 (r * s⁻¹)) = 2 / (√π * √s) * boys 0 (r / s) -/ ring_nf
lemma coul_eq {s} (h : 0 < s) (r) : coul s r = cou s r := by
  rw [cou_b h, coul]; split_ifs with k; /-> k : r < 1e-12  ⊢ 2 / √(PI * s) * boys 0 (r / s) = 2 / √(π * s) * boys 0 (r / s) -/ rfl
  --> k : ¬r < 1e-12  ⊢ erf √(r / s) / √r = 2 / √(π * s) * boys 0 (r / s)
  have p : 0 < r := by linarith
  have this (x) : erf x = 2/√π * Ph 1 x := by simp [erf, Ph]
  rw [this, Ph_s, sq_sqrt (by positivity), one_mul, sqrt_div p.le, sqrt_mul pi_pos.le]; /-> ⊢ 2 / √π * (√r / √s * boys 0 (r / s)) / √r = 2 / (√π * √s) * boys 0 (r / s) -/ field_simp
lemma sum_tri (n) (f : ℕ → ℕ → ℝ) (h : ∀ i j, f i j = f j i) : ∑ i ∈ range n, ∑ j ∈ range n, f i j = ∑ i ∈ range n, (f i i + 2*∑ j ∈ range i, f i j) := …  -- left out, as it's much like another proof
lemma nuc_eq : nuclei = (List.range 15).map fun A => (nZ A, RN A) := by
  have this (f) : pt f = !₂[f 0, f 1, f 2] := by ext i; /-> i : Fin 3  ⊢ (pt f).ofLp i = !₂[f 0, f 1, f 2].ofLp i -/ fin_cases i <;> rfl
  simp only [RN, this, nuclei]; simp [List.range, List.range.loop, nZ, nR]
lemma mol : Mol nZ RN Enuc := ⟨fun x => by
  --> ⊢ (molecule 66 33 nuclei).potential x = 2⁻¹ * ∑ i, ∑ j ∈ univ.erase i, ‖x i - x j‖⁻¹ - ∑ i, Vn nZ RN (x i) + Enuc
  have L (n) (f : ℕ → ℝ) : ((List.range n).map f).sum = ∑ i ∈ range n, f i := rfl
  have R (n) (g : ℕ → ℝ × Space) : nuclearRepulsion ((List.range n).map g) = ∑ A ∈ range n, ∑ B ∈ range n, if A < B then (g A).1*(g B).1/‖(g A).2-(g B).2‖ else 0 := by
    induction n generalizing g with
    --> ⊢ nuclearRepulsion (List.map g (List.range 0)) = ∑ A ∈ range 0, ∑ B ∈ range 0, …
    | zero => simp [nuclearRepulsion]
    --> h : ∀ (g : ℕ → ℝ × Space), nuclearRepulsion (List.map g (List.range n)) = ∑ A ∈ range n, ∑ B ∈ range n, if A < B then (g A).1 * (g B).1 / ‖(g A).2 - (g B).2‖ else 0
    --> ⊢ nuclearRepulsion (List.map g (List.range (n + 1))) = ∑ A ∈ range (n + 1), ∑ B ∈ range (n + 1), …
    | succ n h => rw [List.range_succ_eq_map]; /-> ⊢ nuclearRepulsion (List.map g (0 :: List.map Nat.succ (List.range n))) = … -/ simp [nuclearRepulsion, h, L, sum_range_succ', add_comm]
  change coulomb _ _ + _ = _
  --> ⊢ coulomb nuclei x + nuclearRepulsion nuclei = …
  rw [← tri _ fun i j => by rw [norm_sub_rev], nuc_eq, R, coulomb, sum_sub_distrib]
  --> ⊢ (∑ x_1, ∑ j < x_1, 1 / ‖x x_1 - x j‖ - ∑ x_1, (List.map (fun n => n.1 / ‖x x_1 - n.2‖) (List.map (fun A => (nZ A, RN A)) (List.range 15))).sum + ∑ A ∈ range 15, ∑ B ∈ range 15, if A < B then (nZ A, RN A).1 * (nZ B, RN B).1 / ‖(nZ A, RN A).2 - (nZ B, RN B).2‖ else 0) = ∑ i, ∑ j < i, ‖x i - x j‖⁻¹ - ∑ i, Vn nZ RN (x i) + Enuc
  simp only [List.map_map, L, comp, Enuc, nd_eq, ds_eq, sqrt_sq (norm_nonneg _), Vn, div_eq_mul_inv, one_mul]⟩
lemma ws_p (t) : 0 < ws t := lt_max_of_lt_right (by norm_num)
lemma ev_p (t) : 0 ≤ ev t := by unfold ev; /-> ⊢ 0 ≤ if t < NT then |ev0 t| else 0 -/ positivity
lemma xs_p (A q) : 0 ≤ xs A q := abs_nonneg _
def vv (p : Space × Space) := ∑ t ∈ range NT, cv t * Gm (ev t) p
lemma vv_b : Bd vv := .sum fun t _ => (Bd.c _).mul (Gm_bd (ev_p t))
def Ff (k : ℕ) := lc (range NS) (FP k) TE
end Numerics
end
end
section
open MeasureTheory Real Finset Function
noncomputable section
namespace Numerics
lemma rat_p (A j) : 0 ≤ rat A j := by
  unfold rat ra; split_ifs
  --> h✝² : j < rn A;  h✝¹ : A < 15;  h✝ : j < NV  ⊢ 0 ≤ sa (ts j)
  exacts [(sa_p _).le, one_div_nonneg.2 (add_nonneg (ws_p _).le (xs_p _ _)), one_div_nonneg.2 (ws_p _).le, ev_p _, le_rfl]
lemma mabs {x e : ℝ} (c : ℝ) (a : 0 ≤ x) (b : x ≤ e) : c*x ≤ |c| * e := mul_le_mul (le_abs_self c) b a (abs_nonneg c)
lemma rad1 (A) {r p q : ℝ} (h : 0 < p) (a : p ≤ r) (b : r ≤ q) (e : 0 ≤ re A) : rz A/r + ∑ j ∈ range (rn A), rct A j * exp (-rat A j*r^2) ≤ rbd A p q + re A/r^2 := by
  have r0 : 0 < r := by linarith
  unfold rbd; extract_lets H g
  --> H : ℝ;  g : ℕ → ℝ
  --> ⊢ … ≤ (rz A / p + |rz A| * H ^ 2 / p ^ 5 + ∑ j ∈ range (rn A), if rct A j = 0 then 0 else g j + |g j| * (rat A j * H) ^ 2) + max 0 (-H * (rz A / (2 * p ^ 3) + ∑ j ∈ range (rn A), g j * rat A j)) - re A / (q * q) + re A / r ^ 2
  have d0 : 0 ≤ r^2-p^2 := by nlinarith
  have d1 : r^2-p^2 ≤ H := by simp only [H]; /-> ⊢ r ^ 2 - p ^ 2 ≤ q * q - p * p -/ nlinarith
  have s : ∑ j ∈ range (rn A), rct A j * exp (-rat A j*r^2) ≤ ∑ j ∈ range (rn A), ((if rct A j = 0 then 0 else g j+|g j| * (rat A j*H)^2) - (r^2-p^2)*(g j*rat A j)) := sum_le_sum fun j _ => by
    --> j : ℕ;  x✝ : j ∈ range (rn A)
    --> ⊢ rct A j * rexp (-rat A j * r ^ 2) ≤ (if rct A j = 0 then 0 else g j + |g j| * (rat A j * H) ^ 2) - (r ^ 2 - p ^ 2) * (g j * rat A j)
    by_cases z : rct A j = 0; /-> z : rct A j = 0 -/ simp [g, z]
    --> z : ¬rct A j = 0
    have x0 := mul_nonneg (rat_p A j) d0
    --> x0 : 0 ≤ rat A j * (r ^ 2 - p ^ 2)
    have x1 := mul_le_mul_of_nonneg_left d1 (rat_p A j)
    --> x1 : rat A j * (r ^ 2 - p ^ 2) ≤ rat A j * H
    rw [if_neg z, show rct A j * exp (-rat A j*r^2) = g j * exp (-(rat A j*(r^2-p^2))) by simp only [g, ifz, mul_assoc, ← exp_add]; /-> ⊢ rct A j * rexp (-rat A j * r ^ 2) = rct A j * rexp (-rat A j * (p * p) + -(rat A j * (r ^ 2 - p ^ 2))) -/ ring_nf]
    --> ⊢ g j * rexp (-(rat A j * (r ^ 2 - p ^ 2))) ≤ g j + |g j| * (rat A j * H) ^ 2 - (r ^ 2 - p ^ 2) * (g j * rat A j)
    set x := rat A j*(r^2-p^2) with hx
    --> ⊢ g j * rexp (-x) ≤ g j + |g j| * (rat A j * H) ^ 2 - (r ^ 2 - p ^ 2) * (g j * rat A j)
    have : exp (-x) ≤ 1-x+x^2 := by
      rw [exp_neg, inv_le_iff_one_le_mul₀ (exp_pos _)]; /-> ⊢ 1 ≤ (1 - x + x ^ 2) * rexp x -/ nlinarith [mul_le_mul_of_nonneg_left (add_one_le_exp x) (show 0 ≤ 1-x+x^2 by nlinarith [sq_nonneg (x-1)]), pow_nonneg x0 3]
    have := mabs (x := exp (-x)-1+x) (e := (rat A j*H)^2) (g j) (by linarith [add_one_le_exp (-x)]) (by nlinarith)
    --> this : g j * (rexp (-x) - 1 + x) ≤ |g j| * (rat A j * H) ^ 2
    linarith [show g j*x = (r^2-p^2)*(g j*rat A j) by rw [hx]; /-> ⊢ g j * (rat A j * (r ^ 2 - p ^ 2)) = (r ^ 2 - p ^ 2) * (g j * rat A j) -/ ring]
  rw [sum_sub_distrib, ← mul_sum] at s
  --> s : … ≤ (∑ x ∈ range (rn A), if rct A x = 0 then 0 else g x + |g x| * (rat A x * H) ^ 2) - (r ^ 2 - p ^ 2) * ∑ i ∈ range (rn A), g i * rat A i
  have k : 1/r-1/p+(r^2-p^2)/(2*p^3) = (r^2-p^2)^2/p^5*((r+2*p)*p^2/(2*r*(r+p)^2)) := by fs
  have t := mabs (x := 1/r-1/p+(r^2-p^2)/(2*p^3)) (e := H^2/p^5*1) (rz A) (by rw [k]; positivity) (by
    --> ⊢ 1 / r - 1 / p + (r ^ 2 - p ^ 2) / (2 * p ^ 3) ≤ H ^ 2 / p ^ 5 * 1
    rw [k]; gcongr; rw [div_le_one (by positivity)]; /-> ⊢ (r + 2 * p) * p ^ 2 ≤ 2 * r * (r + p) ^ 2 -/ nlinarith [mul_le_mul_of_nonneg_left a (sq_nonneg p), pow_pos r0 3, mul_le_mul_of_nonneg_left a (mul_pos r0 h).le, pow_pos h 3])
  --> t : rz A * (1 / r - 1 / p + (r ^ 2 - p ^ 2) / (2 * p ^ 3)) ≤ |rz A| * (H ^ 2 / p ^ 5 * 1)
  have u : re A/(q*q) ≤ re A/r^2 := by rw [← sq]; /-> ⊢ re A / q ^ 2 ≤ re A / r ^ 2 -/ gcongr
  have v (y : ℝ) : -(r^2-p^2)*y ≤ max 0 (-H*y) := (le_total 0 y).elim (fun _ => le_max_of_le_left (by nlinarith)) fun _ => le_max_of_le_right (by nlinarith)
  have v := v (rz A/(2*p^3)+∑ j ∈ range (rn A), g j*rat A j)
  --> v : -(r ^ 2 - p ^ 2) * (rz A / (2 * p ^ 3) + ∑ j ∈ range (rn A), g j * rat A j) ≤ max 0 (-H * (rz A / (2 * p ^ 3) + ∑ j ∈ range (rn A), g j * rat A j))
  simp only [div_eq_mul_inv] at *; linarith
lemma rad (F : Facts) {A} (hA : A < 16) {s} (h : 0 < s) : rz A/√s + ∑ j ∈ range (rn A), rc A j * exp (-ra A j*s) ≤ rk A + re A/s := by
  rw [sum_congr rfl (g := fun j => rct A j * exp (-rat A j*s)) fun j q => by simp only [rct, rat, mem_range.1 q, if_true]]
  --> ⊢ rz A / √s + ∑ j ∈ range (rn A), rct A j * rexp (-rat A j * s) ≤ rk A + re A / s
  obtain ⟨r, h', rfl⟩ : ∃ r : ℝ, 0 < r ∧ r^2 = s := ⟨√s, by positivity, sq_sqrt h.le⟩
  --> ⊢ rz A / √(r ^ 2) + ∑ j ∈ range (rn A), rct A j * rexp (-rat A j * r ^ 2) ≤ rk A + re A / r ^ 2
  replace h := h'
  --> h : 0 < r
  rw [sqrt_sq h.le]
  --> ⊢ rz A / r + ∑ j ∈ range (rn A), rct A j * rexp (-rat A j * r ^ 2) ≤ rk A + re A / r ^ 2
  obtain ⟨k0, e0, lo, hi⟩ := F.f4.2 A hA
  --> k0 : 0 ≤ rk A;  e0 : 0 ≤ re A;  lo : (∑ j ∈ range (rn A), |rct A j|) * rg 0 + rz A ≤ re A / rg 0
  --> hi : |rz A| / rg NG1 + ∑ j ∈ range (rn A), |rct A j| * rexp (-rat A j * rg NG1 ^ 2) ≤ rk A
  have S (p) (a : 0 ≤ p) (b : p ≤ r) := sum_le_sum (s := range (rn A)) fun j _ => mabs (x := exp (-rat A j*r^2)) (e := exp (-rat A j*p^2)) (rct A j) (exp_pos _).le (by have := rat_p A j; simp only [neg_mul]; /-> p : ℝ;  a : 0 ≤ p;  b : p ≤ r;  j : ℕ;  x✝ : j ∈ range (rn A);  this : 0 ≤ rat A j  ⊢ rexp (-(rat A j * r ^ 2)) ≤ rexp (-(rat A j * p ^ 2)) -/ gcongr)
  --> S : ∀ (p : ℝ), 0 ≤ p → p ≤ r → ∑ i ∈ range (rn A), rct A i * rexp (-rat A i * r ^ 2) ≤ ∑ i ∈ range (rn A), |rct A i| * rexp (-rat A i * p ^ 2)
  rcases le_total (rg NG1) r with c|c
  --> c : rg NG1 ≤ r
  · have p := F.f4.1
    --> p : 0 < rg NG1
    have : rz A/r ≤ |rz A|/rg NG1 := by gcongr; /-> ⊢ rz A ≤ |rz A| -/ exact le_abs_self _
    linarith [S _ p.le c, show 0 ≤ re A/r^2 by positivity]
  --> c : r ≤ rg NG1
  obtain ⟨n, l, c⟩ : ∃ n ≤ NG1, r ≤ rg n := ⟨_, le_rfl, c⟩
  induction n with
  | zero =>
    --> l : 0 ≤ NG1;  c : r ≤ rg 0
    have a := S 0 le_rfl h.le; simp only [zero_pow two_ne_zero, mul_zero, exp_zero, mul_one] at a
    --> a : ∑ i ∈ range (rn A), rct A i * rexp (-rat A i * r ^ 2) ≤ ∑ x ∈ range (rn A), |rct A x|
    have b : (∑ j ∈ range (rn A), |rct A j|)*r + rz A ≤ re A/r := le_trans (by gcongr) (lo.trans (by gcongr))
    have b := div_le_div_of_nonneg_right b h.le
    --> b : ((∑ j ∈ range (rn A), |rct A j|) * r + rz A) / r ≤ re A / r / r
    rw [add_div, mul_div_cancel_right₀ _ h.ne', div_div, ← sq] at b; /-> b : ∑ j ∈ range (rn A), |rct A j| + rz A / r ≤ re A / r ^ 2 -/ linarith
  | succ n ih =>
    --> ih : n ≤ NG1 → r ≤ rg n → rz A / r + ∑ j ∈ range (rn A), rct A j * rexp (-rat A j * r ^ 2) ≤ rk A + re A / r ^ 2
    --> l : n + 1 ≤ NG1;  c : r ≤ rg (n + 1)
    rcases le_total r (rg n) with d|d; /-> d : r ≤ rg n -/ exact ih (by omega) d
    --> d : rg n ≤ r
    linarith [rad1 A (F.f3 n l).1 d c e0, (F.f3 n l).2 A hA]
lemma nrm_eq (s r) : nrm s r = nn s r := by rw [nrm, p32_eq]; /-> ⊢ rexp (-r / s) / √(PI * s) ^ 3 = nn s r -/ rfl
def Ww (x : Space) := ∑ A ∈ range 15, ∑ q ∈ range NA, xq A q * wf (xs A q) (ds x (RN A))
lemma Ww_b : Bd Ww := .sum fun A _ => .sum fun q _ => (Bd.c _).mul (.sum fun t _ => (Bd.c _).mul (by simp only [nrm_eq]; /-> ⊢ Bd fun x => nn (ws t + xs A q) (ds x (RN A)) -/ exact (NG_n (add_pos_of_pos_of_nonneg (ws_p t) (xs_p A q)) _).b))
lemma sqds (x y) : √(ds x y) = ‖x-y‖ := by rw [ds_eq, sqrt_sq (norm_nonneg _)]
lemma nlt (a b : ℕ) : (a+b < a) = False := by simp
lemma radW (F : Facts) {x y} (h : 0 < ds x y) : vv (x,y) + wf 0 (ds x y) ≤ ‖x-y‖⁻¹ + rk 15 := by
  have := rad F (A := 15) (by norm_num) h
  --> this : rz 15 / √(ds x y) + ∑ j ∈ range (rn 15), rc 15 j * rexp (-ra 15 j * ds x y) ≤ rk 15 + re 15 / ds x y
  simp only [rz, rn, rc, ra, re, lt_irrefl, if_false, sum_range_add, nlt, Nat.add_sub_cancel_left, sqds, zero_div, neg_div, one_div] at this
  --> this : -‖x - y‖⁻¹ + (∑ x_1 ∈ range NW, (if x_1 < NW then cw x_1 / p32 (PI * ws x_1) else cv (x_1 - NW)) * rexp ((-if x_1 < NW then (ws x_1)⁻¹ else ev (x_1 - NW)) * ds x y) + ∑ x_1 ∈ range NT, cv x_1 * rexp (-ev x_1 * ds x y)) ≤ rk 15 + 0
  rw [sum_congr rfl (g := fun t => cw t * nrm (ws t+0) (ds x y)) fun j q => by simp only [mem_range.1 q, if_true, nrm, add_zero]; ring_nf] at this
  --> this : -‖x - y‖⁻¹ + (∑ t ∈ range NW, cw t * nrm (ws t + 0) (ds x y) + …) ≤ rk 15 + 0
  simp only [vv, wf, Gm, Ex, ds_comm y]; /-> ⊢ ∑ x_1 ∈ range NT, cv x_1 * rexp (-ev x_1 * ds x y) + ∑ t ∈ range NW, cw t * nrm (ws t + 0) (ds x y) ≤ ‖x - y‖⁻¹ + rk 15 -/ linarith
lemma radV (F : Facts) {x} (h : ∀ A, 0 < ds x (RN A)) : Vn nZ RN x ≤ Ww x + Uf x + Df x - (mu - ∑ A ∈ range 15, rk A) + ∑ A ∈ range 15, nZ A*ep*(ds x (RN A))⁻¹ := by
  have k : Vn nZ RN x ≤ ∑ A ∈ range 15, (∑ j ∈ range NV, (if si (ts j) = A then (cu j+cd j)*TE j x else 0) + ∑ q ∈ range NA, xq A q * wf (xs A q) (ds x (RN A)) + rk A + nZ A*ep*(ds x (RN A))⁻¹) := sum_le_sum fun A a => by
    --> A : ℕ;  a : A ∈ range 15
    --> ⊢ nZ A * ‖x - RN A‖⁻¹ ≤ (∑ j ∈ range NV, if si (ts j) = A then (cu j + cd j) * TE j x else 0) + ∑ q ∈ range NA, xq A q * wf (xs A q) (ds x (RN A)) + rk A + nZ A * ep * (ds x (RN A))⁻¹
    have a := mem_range.1 a
    --> a : A < 15
    have := rad F (A := A) (by omega) (h A)
    --> this : rz A / √(ds x (RN A)) + ∑ j ∈ range (rn A), rc A j * rexp (-ra A j * ds x (RN A)) ≤ rk A + re A / ds x (RN A)
    simp only [rz, rn, re, a, if_true, sum_range_add, sqds, div_eq_mul_inv] at this
    --> this : nZ A * ‖x - RN A‖⁻¹ + (∑ x_1 ∈ range NV, rc A x_1 * rexp (-ra A x_1 * ds x (RN A)) + ∑ x_1 ∈ range (NW * NA), rc A (NV + x_1) * rexp (-ra A (NV + x_1) * ds x (RN A))) ≤ rk A + nZ A * ep * (ds x (RN A))⁻¹
    have e1 : ∑ j ∈ range NV, rc A j * exp (-ra A j*ds x (RN A)) = -∑ j ∈ range NV, (if si (ts j) = A then (cu j+cd j)*TE j x else 0) := by
      rw [← sum_neg_distrib]; sc j q; have q := mem_range.1 q
      --> j : ℕ;  q✝ : j ∈ range NV;  q : j < NV
      --> ⊢ rc A j * rexp (-ra A j * ds x (RN A)) = -if si (ts j) = A then (cu j + cd j) * TE j x else 0
      simp only [rc, ra, a, q, if_true, TE, Ex, SX_eq (F.f2.2.2 j q)]; split_ifs with e; rw [e]; ring; /-> e : ¬si (ts j) = A  ⊢ -0 * rexp (-sa (ts j) * ds x (RN A)) = -0 -/ simp
    have e2 : ∑ j ∈ range (NW*NA), rc A (NV+j) * exp (-ra A (NV+j)*ds x (RN A)) = -∑ q ∈ range NA, xq A q * wf (xs A q) (ds x (RN A)) := by
      simp only [wf, mul_sum]; rw [sum_comm, ← sum_dm NW NA, ← sum_neg_distrib]; sc _i _h
      --> _i : ℕ;  _h : _i ∈ range (NW * NA)
      --> ⊢ rc A (NV + _i) * rexp (-ra A (NV + _i) * ds x (RN A)) = -(xq A (_i % NA) * (cw (_i / NA) * nrm (ws (_i / NA) + xs A (_i % NA)) (ds x (RN A))))
      simp only [rc, ra, a, nlt, if_true, if_false, Nat.add_sub_cancel_left, nrm, one_div, div_inv_eq_mul]; /-> ⊢ -(xq A (_i % NA) * cw (_i / NA) / p32 (PI * (ws (_i / NA) + xs A (_i % NA)))) * rexp (-(ws (_i / NA) + xs A (_i % NA))⁻¹ * ds x (RN A)) = -(xq A (_i % NA) * (cw (_i / NA) * (rexp (-ds x (RN A) / (ws (_i / NA) + xs A (_i % NA))) / p32 (PI * (ws (_i / NA) + xs A (_i % NA)))))) -/ ring_nf
    linarith
  simp only [sum_add_distrib] at k
  --> k : Vn nZ RN x ≤ (∑ x_1 ∈ range 15, ∑ j ∈ range NV, if si (ts j) = x_1 then (cu j + cd j) * TE j x else 0) + ∑ x_1 ∈ range 15, ∑ q ∈ range NA, xq x_1 q * wf (xs x_1 q) (ds x (RN x_1)) + ∑ x ∈ range 15, rk x + ∑ x_1 ∈ range 15, nZ x_1 * ep * (ds x (RN x_1))⁻¹
  rw [sum_comm, sum_congr rfl (g := fun j => cu j*TE j x+cd j*TE j x) (s₁ := range NV) fun j q => by simp [F.f2.2.2 j (mem_range.1 q), add_mul], sum_add_distrib] at k
  --> k : Vn nZ RN x ≤ ∑ x_1 ∈ range NV, cu x_1 * TE x_1 x + ∑ x_1 ∈ range NV, cd x_1 * TE x_1 x + … + ∑ x ∈ range 15, rk x + …
  rw [Uf_eq F.f2.2.1, Df, Ww]; /-> ⊢ Vn nZ RN x ≤ ∑ A ∈ range 15, ∑ q ∈ range NA, xq A q * wf (xs A q) (ds x (RN A)) + (∑ j ∈ range NV, cu j * TE j x + mu) + ∑ v ∈ range NV, cd v * TE v x - (mu - ∑ A ∈ range 15, rk A) + … -/ linarith
lemma locV (F : Facts) {f} (n : Nice f) (s : HasCompactSupport f) : ka*kin f f - Qv Uf f - Qv Df f + (mu - ∑ A ∈ range 15, rk A)*ip vol f f ≤ 2⁻¹*kin f f + Qv Ww f - Qv (Vn nZ RN) f := by
  choose r a b using fun A => hardy n s (RN A)
  --> r : ℕ → ℝ;  a : ∀ (A : ℕ), r A ≤ 4 * kin f f
  --> b : ∀ (A : ℕ), HI vol (fun x => (ds x (RN A))⁻¹ * (f x * f x)) (r A)
  have u := ((((Qh Ww_b n.l).add (Qh Uf_b n.l)).add (Qh Df_b n.l)).sub ((n.l.hi n.l).cm (mu - ∑ A ∈ range 15, rk A))).add (HI.sum (range 15) fun A _ => (b A).cm (nZ A*ep))
  --> u : HI vol (fun x => Ww x * (f x * f x) + Uf x * (f x * f x) + Df x * (f x * f x) - (mu - ∑ A ∈ range 15, rk A) * (f x * f x) + ∑ i ∈ range 15, nZ i * ep * ((ds x (RN i))⁻¹ * (f x * f x))) (Qv Ww f + Qv Uf f + Qv Df f - (mu - ∑ A ∈ range 15, rk A) * ip vol f f + ∑ i ∈ range 15, nZ i * ep * r i)
  have v := Vn_i n s nZ RN
  --> v : HI vol (fun x => Vn nZ RN x * (f x * f x)) (Qv (Vn nZ RN) f)
  have l := integral_mono_ae v.1 u.1 ((ae_all_iff.2 fun A => ds_ae (RN A)).mono fun x h => by
    --> x : Space;  h : ∀ (i : ℕ), 0 < ds x (RN i)
    --> ⊢ (fun x => Vn nZ RN x * (f x * f x)) x ≤ (fun x => Ww x * (f x * f x) + Uf x * (f x * f x) + Df x * (f x * f x) - (mu - ∑ A ∈ range 15, rk A) * (f x * f x) + ∑ i ∈ range 15, nZ i * ep * ((ds x (RN i))⁻¹ * (f x * f x))) x
    simp only [← mul_assoc, ← sum_mul]; /-> ⊢ Vn nZ RN x * f x * f x ≤ Ww x * f x * f x + Uf x * f x * f x + Df x * f x * f x - (mu - ∑ A ∈ range 15, rk A) * f x * f x + (∑ i ∈ range 15, nZ i * ep * (ds x (RN i))⁻¹) * f x * f x -/ linarith [mul_le_mul_of_nonneg_right (radV F h) (mul_self_nonneg (f x))])
  --> l : ∫ (x : Space), Vn nZ RN x * (f x * f x) ≤ ∫ (x : Space), Ww x * (f x * f x) + Uf x * (f x * f x) + Df x * (f x * f x) - (mu - ∑ A ∈ range 15, rk A) * (f x * f x) + ∑ i ∈ range 15, nZ i * ep * ((ds x (RN i))⁻¹ * (f x * f x))
  rw [u.2, v.2] at l
  --> l : Qv (Vn nZ RN) f ≤ Qv Ww f + Qv Uf f + Qv Df f - (mu - ∑ A ∈ range 15, rk A) * ip vol f f + ∑ i ∈ range 15, nZ i * ep * r i
  have k := sum_le_sum (s := range 15) fun A _ => mul_le_mul_of_nonneg_left (a A) (mul_nonneg (show 0 ≤ nZ A from Nat.cast_nonneg _) F.f0.2.2.1)
  --> k : ∑ i ∈ range 15, nZ i * ep * r i ≤ ∑ i ∈ range 15, nZ i * ep * (4 * kin f f)
  rw [← sum_mul, ← sum_mul, show ∑ A ∈ range 15, nZ A = 66 by norm_num [sum_range_succ, nZ]] at k
  --> k : ∑ i ∈ range 15, nZ i * ep * r i ≤ 66 * ep * (4 * kin f f)
  unfold ka; /-> ⊢ (0.5 - 264 * ep) * kin f f - Qv Uf f - Qv Df f + … ≤ … -/ linarith
lemma ons (x : Cf 66) : 2*∑ i, Ww (x i) ≤ ∑ i, ∑ j, wf 0 (ds (x i) (x j)) + Jaux := by
  have k (t) := by
    have p := ws_p t
    --> t : ℕ;  p : 0 < ws t
    have p0 : 0 < ws t/2 := by positivity
    have p1 (a : ℕ × ℕ) : 0 < ws t/2+xs a.1 a.2 := by linarith [xs_p a.1 a.2]
    have l0 (i) := (NG_n p0 (x i)).l
    --> l0 : ∀ (i : Fin 66), L2 vol (_root_.NG (ws t / 2) (x i))
    have l1 (a) := (NG_n (p1 a) (RN a.1)).l
    --> l1 : ∀ (a : ℕ × ℕ), L2 vol (_root_.NG (ws t / 2 + xs a.1 a.2) (RN a.1))
    have := ip_am (L2.lc (s := range 15 ×ˢ range NA) (c := fun a => xq a.1 a.2) l1) (L2.lc (s := univ) (c := fun _ => 1) l0)
    simp only [ip_ll l0 l0, ip_ll l0 l1, ip_ll l1 l1, ip_NG p0 p0, ip_NG p0 (p1 _), ip_NG (p1 _) (p1 _), one_mul, show ∀ a b : ℝ, ws t/2+a+(ws t/2+b) = ws t+(a+b) from fun _ _ => by ring, show ∀ b : ℝ, ws t/2+(ws t/2+b) = ws t+b from fun _ => by ring, add_halves] at this
    --> this : 2 * ∑ x_1, ∑ x_2 ∈ range 15 ×ˢ range NA, xq x_2.1 x_2.2 * nn (ws t + xs x_2.1 x_2.2) (ds (x x_1) (RN x_2.1)) ≤ ∑ x ∈ range 15 ×ˢ range NA, xq x.1 x.2 * ∑ x_1 ∈ range 15 ×ˢ range NA, xq x_1.1 x_1.2 * nn (ws t + (xs x.1 x.2 + xs x_1.1 x_1.2)) (ds (RN x.1) (RN x_1.1)) + ∑ x_1, ∑ x_2, nn (ws t) (ds (x x_1) (x x_2))
    exact mul_le_mul_of_nonneg_left this (show 0 ≤ cw t from abs_nonneg _)
  --> k : ∀ (t : ℕ), cw t * (2 * ∑ x_1, ∑ x_2 ∈ range 15 ×ˢ range NA, xq x_2.1 x_2.2 * nn (ws t + xs x_2.1 x_2.2) (ds (x x_1) (RN x_2.1))) ≤ cw t * (∑ x ∈ range 15 ×ˢ range NA, xq x.1 x.2 * ∑ x_1 ∈ range 15 ×ˢ range NA, xq x_1.1 x_1.2 * nn (ws t + (xs x.1 x.2 + xs x_1.1 x_1.2)) (ds (RN x.1) (RN x_1.1)) + ∑ x_1, ∑ x_2, nn (ws t) (ds (x x_1) (x x_2)))
  have k := sum_le_sum (s := range NW) fun t _ => k t
  --> k : ∑ i ∈ range NW, cw i * (2 * ∑ x_1, ∑ x_2 ∈ range 15 ×ˢ range NA, xq x_2.1 x_2.2 * nn (ws i + xs x_2.1 x_2.2) (ds (x x_1) (RN x_2.1))) ≤ ∑ i ∈ range NW, cw i * (∑ x ∈ range 15 ×ˢ range NA, xq x.1 x.2 * ∑ x_1 ∈ range 15 ×ˢ range NA, xq x_1.1 x_1.2 * nn (ws i + (xs x.1 x.2 + xs x_1.1 x_1.2)) (ds (RN x.1) (RN x_1.1)) + ∑ x_1, ∑ x_2, nn (ws i) (ds (x x_1) (x x_2)))
  simp only [mul_add, sum_add_distrib, mul_sum, sum_product] at k
  --> k : ∑ x_1 ∈ range NW, ∑ x_2, ∑ x_3 ∈ range 15, ∑ i ∈ range NA, cw x_1 * (2 * (xq x_3 i * nn (ws x_1 + xs x_3 i) (ds (x x_2) (RN x_3)))) ≤ ∑ x ∈ range NW, ∑ x_1 ∈ range 15, ∑ x_2 ∈ range NA, ∑ x_3 ∈ range 15, ∑ i ∈ range NA, cw x * (xq x_1 x_2 * (xq x_3 i * nn (ws x + (xs x_1 x_2 + xs x_3 i)) (ds (RN x_1) (RN x_3)))) + ∑ x_1 ∈ range NW, ∑ x_2, ∑ i, cw x_1 * nn (ws x_1) (ds (x x_2) (x i))
  simp only [Ww, Jaux, wf, nrm_eq, nd_eq, add_zero, mul_sum, sum_comm (t := range NW)]
  --> ⊢ ∑ x_1 ∈ range NW, ∑ x_2, ∑ x_3 ∈ range 15, ∑ i ∈ range NA, 2 * (xq x_3 i * (cw x_1 * nn (ws x_1 + xs x_3 i) (ds (x x_2) (RN x_3)))) ≤ ∑ y ∈ range NW, ∑ x_1, ∑ x_2, cw y * nn (ws y) (ds (x x_1) (x x_2)) + ∑ y ∈ range NW, ∑ x ∈ range 15, ∑ x_1 ∈ range NA, ∑ x_2 ∈ range 15, ∑ x_3 ∈ range NA, xq x x_1 * xq x_2 x_3 * (cw y * nn (ws y + (xs x x_1 + xs x_2 x_3)) (ds (RN x) (RN x_2)))
  rw [add_comm]; refine le_of_eq_of_le ?_ (k.trans_eq ?_)
  --> ⊢ … = ∑ x_1 ∈ range NW, ∑ x_2, ∑ x_3 ∈ range 15, ∑ i ∈ range NA, cw x_1 * (2 * (xq x_3 i * nn (ws x_1 + xs x_3 i) (ds (x x_2) (RN x_3))))
  · sc; sc; sc; sc; /-> x✝⁷ : ℕ;  x✝⁶ : x✝⁷ ∈ range NW;  x✝⁵ : Fin 66;  x✝⁴ : x✝⁵ ∈ univ;  x✝³ : ℕ;  x✝² : x✝³ ∈ range 15;  x✝¹ : ℕ;  x✝ : x✝¹ ∈ range NA  ⊢ 2 * (xq x✝³ x✝¹ * (cw x✝⁷ * nn (ws x✝⁷ + xs x✝³ x✝¹) (ds (x x✝⁵) (RN x✝³)))) = cw x✝⁷ * (2 * (xq x✝³ x✝¹ * nn (ws x✝⁷ + xs x✝³ x✝¹) (ds (x x✝⁵) (RN x✝³)))) -/ ring
  --> ⊢ ∑ x ∈ range NW, ∑ x_1 ∈ range 15, ∑ x_2 ∈ range NA, ∑ x_3 ∈ range 15, ∑ i ∈ range NA, cw x * (xq x_1 x_2 * (xq x_3 i * nn (ws x + (xs x_1 x_2 + xs x_3 i)) (ds (RN x_1) (RN x_3)))) + ∑ x_1 ∈ range NW, ∑ x_2, ∑ i, cw x_1 * nn (ws x_1) (ds (x x_2) (x i)) = … + ∑ y ∈ range NW, ∑ x_1, ∑ x_2, cw y * nn (ws y) (ds (x x_1) (x x_2))
  · congr 1; sc; sc; sc; sc; sc; /-> x✝⁹ : ℕ;  x✝⁸ : x✝⁹ ∈ range NW;  x✝⁷ : ℕ;  x✝⁶ : x✝⁷ ∈ range 15;  x✝⁵ : ℕ;  x✝⁴ : x✝⁵ ∈ range NA;  x✝³ : ℕ;  x✝² : x✝³ ∈ range 15;  x✝¹ : ℕ;  x✝ : x✝¹ ∈ range NA  ⊢ cw x✝⁹ * (xq x✝⁷ x✝⁵ * (xq x✝³ x✝¹ * nn (ws x✝⁹ + (xs x✝⁷ x✝⁵ + xs x✝³ x✝¹)) (ds (RN x✝⁷) (RN x✝³)))) = xq x✝⁷ x✝⁵ * xq x✝³ x✝¹ * (cw x✝⁹ * nn (ws x✝⁹ + (xs x✝⁷ x✝⁵ + xs x✝³ x✝¹)) (ds (RN x✝⁷) (RN x✝³))) -/ ring
lemma clas (F : Facts) (x : Cf 66) (h : ∀ i j, j ≠ i → 0 < ds (x i) (x j)) : 2⁻¹ * ∑ i, ∑ j ∈ univ.erase i, vv (x i, x j) + ∑ i, Ww (x i) + (-Jaux/2-33*wf 0 0-2145*rk 15) ≤ 2⁻¹ * ∑ i, ∑ j ∈ univ.erase i, ‖x i-x j‖⁻¹ := by
  have := sum_le_sum (s := univ) fun i _ => sum_le_sum (s := univ.erase i) fun j q => radW F (h i j (ne_of_mem_erase q))
  --> this : ∑ i, ∑ i_1 ∈ univ.erase i, (vv (x i, x i_1) + wf 0 (ds (x i) (x i_1))) ≤ ∑ i, ∑ i_1 ∈ univ.erase i, (‖x i - x i_1‖⁻¹ + rk 15)
  simp only [sum_add_distrib, sum_erase_eq_sub (mem_univ _), sum_sub_distrib, ds_self, sum_const, card_univ, Fintype.card_fin, nsmul_eq_mul] at this ⊢
  --> this : ∑ x_1, ∑ x_2, vv (x x_1, x x_2) + ∑ x_1, ∑ x_2, wf 0 (ds (x x_1) (x x_2)) - (∑ x_1, vv (x x_1, x x_1) + ↑66 * wf 0 0) ≤ ∑ x_1, ∑ x_2, ‖x x_1 - x x_2‖⁻¹ + ↑66 * (↑66 * rk 15) - (∑ x_1, ‖x x_1 - x x_1‖⁻¹ + ↑66 * rk 15)
  --> ⊢ 2⁻¹ * (∑ x_1, ∑ j, vv (x x_1, x j) - ∑ x_1, vv (x x_1, x x_1)) + ∑ i, Ww (x i) + … ≤ 2⁻¹ * (∑ x_1, ∑ j, ‖x x_1 - x j‖⁻¹ - ∑ x_1, ‖x x_1 - x x_1‖⁻¹)
  push_cast at this; /-> this : … - (∑ x_1, vv (x x_1, x x_1) + 66 * wf 0 0) ≤ ∑ x_1, ∑ x_2, ‖x x_1 - x x_2‖⁻¹ + 66 * (66 * rk 15) - (∑ x_1, ‖x x_1 - x x_1‖⁻¹ + 66 * rk 15) -/ linarith [ons x]
lemma tayl {a h p q r u v w : ℝ} (c) (ha : 0 < a) (hu : |u| ≤ h) (hv : |v| ≤ h) (hw : |w| ≤ h) :
    let M := 2*a*h*(|p|+|q|+|r|); let g := tay a c (d2 p q r) M h
    c * exp (-a*d2 (p+u) (q+v) (r+w)) ≤ top a c M g h p q r - 2*(g*a*p*u+g*a*q*v+g*a*r*w) := by
  intro M g; unfold top
  --> M g : ℝ
  --> ⊢ … ≤ (if c < 0 ∧ 5 * a * h * h < 1 ∨ 0 ≤ c ∧ M < 1 then if c < 0 then g * (1 - 3 * a * h * h) else g * (1 + 0.73 * M * M) else if c < 0 then 0 else c * rexp (-a * d2 (max (|p| - h) 0) (max (|q| - h) 0) (max (|r| - h) 0))) - …
  by_cases m : c < 0 ∧ 5*a*h*h < 1 ∨ 0 ≤ c ∧ M < 1
  --> m : c < 0 ∧ 5 * a * h * h < 1 ∨ 0 ≤ c ∧ M < 1
  · have eg : g = c*exp (-a*d2 p q r) := if_pos m
    let L := -(2*a*(p*u+q*v+r*w))
    have hL : |L| ≤ M := by
      simp only [L, M]; rw [abs_neg, abs_mul, abs_of_pos (by positivity)]; grw [abs_add_three]; simp only [abs_mul]; grw [hu, hv, hw]; /-> ⊢ 2 * a * (|p| * h + |q| * h + |r| * h) ≤ 2 * a * h * (|p| + |q| + |r|) -/ linarith
    have s {u} (k : |u| ≤ h) : u*u ≤ h*h := by rw [← abs_mul_abs_self]; /-> ⊢ |u| * |u| ≤ h * h -/ exact mul_self_le_mul_self (abs_nonneg _) k
    rw [if_pos m, show c * exp (-a*d2 (p+u) (q+v) (r+w)) = g*exp (L-a*d2 u v w) by rw [eg, mul_assoc, ← exp_add]; simp only [d2, L]; ring_nf, show 2*(g*a*p*u+g*a*q*v+g*a*r*w) = -g*L by simp only [L]; /-> ⊢ 2 * (g * a * p * u + g * a * q * v + g * a * r * w) = -g * -(2 * a * (p * u + q * v + r * w)) -/ ring]
    --> ⊢ g * rexp (L - a * d2 u v w) ≤ (if c < 0 then g * (1 - 3 * a * h * h) else g * (1 + 0.73 * M * M)) - -g * L
    clear_value L M g
    split_ifs with k
    --> k : c < 0  ⊢ g * rexp (L - a * d2 u v w) ≤ g * (1 - 3 * a * h * h) - -g * L
    · have g0 : g ≤ 0 := eg ▸ mul_nonpos_of_nonpos_of_nonneg k.le (exp_pos _).le
      have : a*d2 u v w ≤ a*(3*h*h) := by gcongr; unfold d2; /-> ⊢ u * u + v * v + w * w ≤ 3 * h * h -/ linarith [s hu, s hv, s hw]
      linarith [mul_le_mul_of_nonpos_left (show L-3*a*h*h+1 ≤ exp (L-a*d2 u v w) by linarith [add_one_le_exp (L-a*d2 u v w)]) g0]
    --> k : ¬c < 0  ⊢ g * rexp (L - a * d2 u v w) ≤ g * (1 + 0.73 * M * M) - -g * L
    · have m := (m.resolve_left fun q => k q.1).2
      --> m : M < 1
      have g0 : 0 ≤ g := eg ▸ mul_nonneg (not_lt.1 k) (exp_pos _).le
      have b := (abs_le.1 (Real.exp_bound (hL.trans m.le) (n := 3) (by norm_num))).2
      --> b : rexp L - ∑ m ∈ range 3, L ^ m / ↑m.factorial ≤ |L| ^ 3 * (↑(Nat.succ 3) / (↑(Nat.factorial 3) * ↑3))
      norm_num [sum_range_succ, Nat.factorial] at b
      --> b : rexp L ≤ |L| ^ 3 * (2 / 9) + (1 + L + L ^ 2 / 2)
      have b1 : |L|^3 ≤ |L|^2 := pow_le_pow_of_le_one (abs_nonneg _) (hL.trans m.le) (by norm_num)
      have b2 : |L|^2 ≤ M^2 := by gcongr
      have b3 : exp (L-a*d2 u v w) ≤ exp L := exp_le_exp.2 (sub_le_self _ (by simp only [d2, ← sq]; /-> ⊢ 0 ≤ a * (u ^ 2 + v ^ 2 + w ^ 2) -/ positivity))
      linarith [mul_le_mul_of_nonneg_left (show exp (L-a*d2 u v w) ≤ 1+L+0.73*M^2 by linarith [sq_abs L, sq_nonneg M]) g0]
  --> m : ¬(c < 0 ∧ 5 * a * h * h < 1 ∨ 0 ≤ c ∧ M < 1)
  · simp only [g, tay, m, if_false, zero_mul, add_zero, mul_zero, sub_zero]; split_ifs with k
    --> k : c < 0  ⊢ c * rexp (-a * d2 (p + u) (q + v) (r + w)) ≤ 0
    · exact mul_nonpos_of_nonpos_of_nonneg k.le (exp_pos _).le
    --> k : ¬c < 0
    --> ⊢ c * rexp (-a * d2 (p + u) (q + v) (r + w)) ≤ c * rexp (-a * d2 (max (|p| - h) 0) (max (|q| - h) 0) (max (|r| - h) 0))
    have s (p) {u} (k : |u| ≤ h) : max (|p|-h) 0*max (|p|-h) 0 ≤ (p+u)*(p+u) := by
      rw [← abs_mul_abs_self (p+u)]; /-> ⊢ max (|p| - h) 0 * max (|p| - h) 0 ≤ |p + u| * |p + u| -/ exact mul_self_le_mul_self (le_max_right _ _) (max_le (by grind) (abs_nonneg _))
    exact mul_le_mul_of_nonneg_left (exp_le_exp.2 (mul_le_mul_of_nonpos_left (add_le_add (add_le_add (s p hu) (s q hv)) (s r hw)) (by linarith))) (not_lt.1 k)
lemma farb {m : ℕ} (j) (P : ℕ → ℝ) (c : ℝ) (k) (hk : k < 3) (h : P k ≤ blo m j k ∨ bhi m j k ≤ P k) : c * TE j (pt P) ≤ max c 0 * exp (-cut m j) := by
  refine mul_le_mul (le_max_left _ _) (exp_le_exp.2 ?_) (exp_pos _).le (le_max_right _ _)
  --> ⊢ -sa (ts j) * ds (pt P) (SX (ts j)) ≤ -cut m j
  have p := sa_p (ts j)
  --> p : 0 < sa (ts j)
  have a : (P k-sx (ts j) k)^2 ≤ ds (pt P) (SX (ts j)) := single_le_sum (f := fun i => (pt P i-SX (ts j) i)^2) (fun _ _ => sq_nonneg _) (mem_univ (⟨k, hk⟩ : Fin 3))
  have b : brad m j ≤ |P k-sx (ts j) k| := by unfold blo bhi at h; /-> h : P k ≤ sx (ts j) k - brad m j ∨ sx (ts j) k + brad m j ≤ P k -/ grind
  rw [brad, sqrt_le_left (abs_nonneg _), sq_abs] at b
  --> b : cut m j / sa (ts j) ≤ (P k - sx (ts j) k) ^ 2
  linarith [(div_le_iff₀ p).1 (b.trans a)]
lemma boxb (m C) {x y z h} (P : ℕ → ℝ) (a : |P 0-x| ≤ h) (b : |P 1-y| ≤ h) (c : |P 2-z| ≤ h) : ∑ j ∈ range (cn C), bc m (cl C j) * TE (cl C j) (pt P) ≤ bval m C x y z h + ∑ j ∈ range (cn C), max (bc m (cl C j)) 0*exp (-cut m (cl C j)) := by
  unfold bval; extract_lets x0 x1 y0 y1 z0 z1 far M g gr
  --> x0 x1 y0 y1 z0 z1 : ℝ;  far : ℕ → ℕ;  M g : ℕ → ℝ;  gr : ℝ → ℕ → ℝ
  --> ⊢ … ≤ (∑ j ∈ range (cn C), if far j = 1 then 0 else top (sa (ts (cl C j))) (bc m (cl C j)) (M j) (g j) h (x - sx (ts (cl C j)) 0) (y - sx (ts (cl C j)) 1) (z - sx (ts (cl C j)) 2)) + 2 * h * (gr x 0 + gr y 1 + gr z 2) + …
  let T (w k j) := if far j = 1 then 0 else g j * sa (ts (cl C j)) * (w-sx (ts (cl C j)) k)
  have k {w k} (e : |P k-w| ≤ h) : -((∑ j ∈ range (cn C), T w k j)*(P k-w)) ≤ gr w k*h := (neg_le_abs _).trans (by rw [abs_mul]; /-> w : ℝ;  k : ℕ;  e : |P k - w| ≤ h  ⊢ |∑ j ∈ range (cn C), T w k j| * |P k - w| ≤ gr w k * h -/ exact mul_le_mul_of_nonneg_left e (abs_nonneg _))
  refine (sum_le_sum (g := fun j => (if far j = 1 then 0 else top (sa (ts (cl C j))) (bc m (cl C j)) (M j) (g j) h (x-sx (ts (cl C j)) 0) (y-sx (ts (cl C j)) 1) (z-sx (ts (cl C j)) 2)) - 2*(T x 0 j*(P 0-x)+T y 1 j*(P 1-y)+T z 2 j*(P 2-z)) + max (bc m (cl C j)) 0*exp (-cut m (cl C j))) fun j _ => ?_).trans ?_
  --> j : ℕ;  x✝ : j ∈ range (cn C)
  --> ⊢ bc m (cl C j) * TE (cl C j) (pt P) ≤ (if far j = 1 then 0 else …) - 2 * (T x 0 j * (P 0 - x) + T y 1 j * (P 1 - y) + T z 2 j * (P 2 - z)) + …
  · by_cases f : far j = 1
    --> f : far j = 1
    · simp only [T, f, if_true, zero_mul, add_zero, mul_zero, sub_zero, zero_add]
      --> ⊢ bc m (cl C j) * TE (cl C j) (pt P) ≤ max (bc m (cl C j)) 0 * rexp (-cut m (cl C j))
      have f := of_not_not fun q => zero_ne_one ((if_neg q).symm.trans f)
      --> f : z1 < blo m (cl C j) 2 ∨ bhi m (cl C j) 2 < z0 ∨ y1 < blo m (cl C j) 1 ∨ bhi m (cl C j) 1 < y0 ∨ x1 < blo m (cl C j) 0 ∨ bhi m (cl C j) 0 < x0
      rw [abs_le] at a b c; simp only [x0, x1, y0, y1, z0, z1] at f
      --> a : -h ≤ P 0 - x ∧ P 0 - x ≤ h;  b : -h ≤ P 1 - y ∧ P 1 - y ≤ h;  c : -h ≤ P 2 - z ∧ P 2 - z ≤ h
      --> f : z + h < blo m (cl C j) 2 ∨ bhi m (cl C j) 2 < z - h ∨ y + h < blo m (cl C j) 1 ∨ bhi m (cl C j) 1 < y - h ∨ x + h < blo m (cl C j) 0 ∨ bhi m (cl C j) 0 < x - h
      rcases f with f|f|f|f|f|f
      --> f : z + h < blo m (cl C j) 2
      exacts [farb _ _ _ 2 (by omega) (.inl (by linarith)), farb _ _ _ 2 (by omega) (.inr (by linarith)), farb _ _ _ 1 (by omega) (.inl (by linarith)), farb _ _ _ 1 (by omega) (.inr (by linarith)), farb _ _ _ 0 (by omega) (.inl (by linarith)), farb _ _ _ 0 (by omega) (.inr (by linarith))]
    --> f : ¬far j = 1
    · simp only [T, g, M, f, if_false]
      refine le_add_of_le_of_nonneg (le_of_eq_of_le ?_ (tayl _ (sa_p _) a b c)) (by positivity)
      --> ⊢ bc m (cl C j) * TE (cl C j) (pt P) = bc m (cl C j) * rexp (-sa (ts (cl C j)) * d2 (x - sx (ts (cl C j)) 0 + (P 0 - x)) (y - sx (ts (cl C j)) 1 + (P 1 - y)) (z - sx (ts (cl C j)) 2 + (P 2 - z)))
      simp only [TE, Ex, SX, ds_pt, sub_add_sub_cancel']
  --> ⊢ ∑ i ∈ range (cn C), ((if far i = 1 then 0 else top (sa (ts (cl C i))) (bc m (cl C i)) (M i) (g i) h (x - sx (ts (cl C i)) 0) (y - sx (ts (cl C i)) 1) (z - sx (ts (cl C i)) 2)) - 2 * (T x 0 i * (P 0 - x) + T y 1 i * (P 1 - y) + T z 2 i * (P 2 - z)) + max (bc m (cl C i)) 0 * rexp (-cut m (cl C i))) ≤ …
  · simp only [sum_add_distrib, sum_sub_distrib, ← mul_sum, ← sum_mul]; linarith [k a, k b, k c]
lemma cellb (F : Facts) {c} (h : c < NC) (P : ℕ → ℝ) (i : ∀ k < 3, clo c k ≤ P k ∧ P k ≤ chi c k) :
    ∑ j ∈ range (cn c), (max (bc (cm c) (cl c j)) 0*exp (-cut (cm c) (cl c j)) - bc (cm c) (cl c j) * TE (cl c j) (pt P)) ≤ bfar (cm c) - ∑ j ∈ range NS, bc (cm c) j * TE j (pt P) := by
  obtain ⟨a, b⟩ := F.f20 c h
  --> a : ∀ k < cn c, cl c k < NS ∧ ∀ l < k, cl c l < cl c k
  --> b : ∀ j < NS, (0 < ∑ x ∈ range 3, if chi c x ≤ blo (cm c) j x ∨ bhi (cm c) j x ≤ clo c x then 1 else 0) ∨ 0 < ∑ k ∈ range (cn c), if cl c k = j then 1 else 0
  rw [bfar, ← sum_sub_distrib, ← sum_image (g := cl c) (f := fun j => max (bc (cm c) j) 0*exp (-cut (cm c) j) - bc (cm c) j * TE j (pt P)) (StrictMonoOn.injOn fun x _ y q l => (a y (by simpa using q)).2 x l)]
  --> ⊢ ∑ x ∈ image (cl c) (range (cn c)), (max (bc (cm c) x) 0 * rexp (-cut (cm c) x) - bc (cm c) x * TE x (pt P)) ≤ ∑ x ∈ range NS, (max (bc (cm c) x) 0 * rexp (-cut (cm c) x) - bc (cm c) x * TE x (pt P))
  refine sum_le_sum_of_subset_of_nonneg (image_subset_iff.2 fun k q => mem_range.2 (a k (mem_range.1 q)).1) fun j q n => ?_
  --> j : ℕ;  q : j ∈ range NS;  n : j ∉ image (cl c) (range (cn c))
  --> ⊢ 0 ≤ max (bc (cm c) j) 0 * rexp (-cut (cm c) j) - bc (cm c) j * TE j (pt P)
  rcases b j (mem_range.1 q) with e|e <;> obtain ⟨k, l, z⟩ := exists_ne_zero_of_sum_ne_zero e.ne' <;> have z := (ite_ne_right_iff.1 z).1
  --> e : 0 < ∑ x ∈ range 3, if chi c x ≤ blo (cm c) j x ∨ bhi (cm c) j x ≤ clo c x then 1 else 0;  k : ℕ
  --> l : k ∈ range 3;  z✝ : (if chi c k ≤ blo (cm c) j k ∨ bhi (cm c) j k ≤ clo c k then 1 else 0) ≠ 0
  --> z : chi c k ≤ blo (cm c) j k ∨ bhi (cm c) j k ≤ clo c k
  · have i := i k (mem_range.1 l)
    --> i : clo c k ≤ P k ∧ P k ≤ chi c k
    exact sub_nonneg.2 (farb j P _ k (mem_range.1 l) (z.imp i.2.trans (·.trans i.1)))
  --> e : 0 < ∑ k ∈ range (cn c), if cl c k = j then 1 else 0;  k : ℕ;  l : k ∈ range (cn c)
  --> z✝ : (if cl c k = j then 1 else 0) ≠ 0;  z : cl c k = j
  · exact absurd (mem_image.2 ⟨k, l, z⟩) n
lemma tree (F : Facts) (P : ℕ → ℝ) (n) (h : n < NN) (i : ∀ k < 3, |P k-bx n k| ≤ 48/((2^bn n 3 : ℕ) : ℝ)) : ∑ j ∈ range NS, bc (bn n 4) j * TE j (pt P) ≤ bK (bn n 4) := by
  have t := F.f6 n h
  --> t : if kid n = 0 then cell n < NC ∧ cm (cell n) = bn n 4 ∧ (∀ x < 3, clo (cell n) x ≤ bx n x - 48 / ↑(2 ^ bn n 3) ∧ bx n x + 48 / ↑(2 ^ bn n 3) ≤ chi (cell n) x) ∧ bval (bn n 4) (cell n) (bx n 0) (bx n 1) (bx n 2) (48 / ↑(2 ^ bn n 3)) ≤ bL (bn n 4) else n < kid n ∧ kid n + 8 ≤ NN ∧ ∀ c < 8, bn (kid n + c) 4 = bn n 4 ∧ bn (kid n + c) 3 = bn n 3 + 1 ∧ ∀ x < 3, bn (kid n + c) x = 2 * bn n x + c / 2 ^ x % 2
  split_ifs at t
  --> h✝ : kid n = 0
  --> t : cell n < NC ∧ cm (cell n) = bn n 4 ∧ (∀ x < 3, clo (cell n) x ≤ bx n x - 48 / ↑(2 ^ bn n 3) ∧ bx n x + 48 / ↑(2 ^ bn n 3) ≤ chi (cell n) x) ∧ bval (bn n 4) (cell n) (bx n 0) (bx n 1) (bx n 2) (48 / ↑(2 ^ bn n 3)) ≤ bL (bn n 4)
  · obtain ⟨a, b, c, t⟩ := t
    --> a : cell n < NC;  b : cm (cell n) = bn n 4
    --> c : ∀ x < 3, clo (cell n) x ≤ bx n x - 48 / ↑(2 ^ bn n 3) ∧ bx n x + 48 / ↑(2 ^ bn n 3) ≤ chi (cell n) x
    --> t : bval (bn n 4) (cell n) (bx n 0) (bx n 1) (bx n 2) (48 / ↑(2 ^ bn n 3)) ≤ bL (bn n 4)
    have e := cellb F a P fun k q => by have u := abs_le.1 (i k q); have v := c k q; /-> k : ℕ;  q : k < 3;  u : -(48 / ↑(2 ^ bn n 3)) ≤ P k - bx n k ∧ P k - bx n k ≤ 48 / ↑(2 ^ bn n 3);  v : clo (cell n) k ≤ bx n k - 48 / ↑(2 ^ bn n 3) ∧ bx n k + 48 / ↑(2 ^ bn n 3) ≤ chi (cell n) k  ⊢ clo (cell n) k ≤ P k ∧ P k ≤ chi (cell n) k -/ constructor <;> linarith [u.1, u.2, v.1, v.2]
    --> e : ∑ j ∈ range (cn (cell n)), (max (bc (cm (cell n)) (cl (cell n) j)) 0 * rexp (-cut (cm (cell n)) (cl (cell n) j)) - bc (cm (cell n)) (cl (cell n) j) * TE (cl (cell n) j) (pt P)) ≤ bfar (cm (cell n)) - ∑ j ∈ range NS, bc (cm (cell n)) j * TE j (pt P)
    rw [b, sum_sub_distrib] at e
    --> e : ∑ x ∈ range (cn (cell n)), max (bc (bn n 4) (cl (cell n) x)) 0 * rexp (-cut (bn n 4) (cl (cell n) x)) - ∑ x ∈ range (cn (cell n)), bc (bn n 4) (cl (cell n) x) * TE (cl (cell n) x) (pt P) ≤ bfar (bn n 4) - ∑ j ∈ range NS, bc (bn n 4) j * TE j (pt P)
    have := boxb (bn n 4) (cell n) P (i 0 (by omega)) (i 1 (by omega)) (i 2 (by omega)); unfold bL at t; /-> t : bval (bn n 4) (cell n) (bx n 0) (bx n 1) (bx n 2) (48 / ↑(2 ^ bn n 3)) ≤ bK (bn n 4) - bfar (bn n 4);  this : ∑ j ∈ range (cn (cell n)), bc (bn n 4) (cl (cell n) j) * TE (cl (cell n) j) (pt P) ≤ bval (bn n 4) (cell n) (bx n 0) (bx n 1) (bx n 2) (48 / ↑(2 ^ bn n 3)) + ∑ j ∈ range (cn (cell n)), max (bc (bn n 4) (cl (cell n) j)) 0 * rexp (-cut (bn n 4) (cl (cell n) j)) -/ linarith
  --> h✝ : ¬kid n = 0
  --> t : n < kid n ∧ kid n + 8 ≤ NN ∧ ∀ c < 8, bn (kid n + c) 4 = bn n 4 ∧ bn (kid n + c) 3 = bn n 3 + 1 ∧ ∀ x < 3, bn (kid n + c) x = 2 * bn n x + c / 2 ^ x % 2
  obtain ⟨a, b, t⟩ := t
  --> a : n < kid n;  b : kid n + 8 ≤ NN
  --> t : ∀ c < 8, bn (kid n + c) 4 = bn n 4 ∧ bn (kid n + c) 3 = bn n 3 + 1 ∧ ∀ x < 3, bn (kid n + c) x = 2 * bn n x + c / 2 ^ x % 2
  obtain ⟨c, c8, e⟩ : ∃ c < 8, ∀ k < 3, c/2^k%2 = if P k ≤ bx n k then 0 else 1 :=
    ⟨(if P 0 ≤ bx n 0 then 0 else 1)+2*(if P 1 ≤ bx n 1 then 0 else 1)+4*(if P 2 ≤ bx n 2 then 0 else 1), by split_ifs <;> omega, fun k _ => by interval_cases k <;> split_ifs <;> rfl⟩
  obtain ⟨u, v, w⟩ := t c c8
  --> u : bn (kid n + c) 4 = bn n 4;  v : bn (kid n + c) 3 = bn n 3 + 1
  --> w : ∀ x < 3, bn (kid n + c) x = 2 * bn n x + c / 2 ^ x % 2
  rw [← u]; refine tree F P (kid n+c) (by omega) fun k q => ?_
  --> k : ℕ;  q : k < 3  ⊢ |P k - bx (kid n + c) k| ≤ 48 / ↑(2 ^ bn (kid n + c) 3)
  have i := i k q
  --> i : |P k - bx n k| ≤ 48 / ↑(2 ^ bn n 3)
  rw [bx, v, w k q, e k q, pow_succ]; /-> ⊢ |P k - (↑(2 * (2 * bn n k + if P k ≤ bx n k then 0 else 1) + 1) * (48 / ↑(2 ^ bn n 3 * 2)) - 48)| ≤ 48 / ↑(2 ^ bn n 3 * 2) -/ split_ifs with z <;> rw [bx] at i z <;> push_cast at i z ⊢ <;> rw [← div_div] <;> rw [abs_le] at i ⊢ <;> constructor <;> linarith [i.1, i.2]
termination_by NN-n
lemma cloud (F : Facts) (m) (h : m < 2) (x) : ∑ j ∈ range NS, bc m j * TE j x ≤ bK m := by
  obtain ⟨P, rfl⟩ : ∃ P, x = pt P := ⟨fun k => x (Fin.ofNat 3 k), by ext i; /-> i : Fin 3  ⊢ x.ofLp i = (pt fun k => x.ofLp (Fin.ofNat 3 k)).ofLp i -/ simp⟩
  --> ⊢ ∑ j ∈ range NS, bc m j * TE j (pt P) ≤ bK m
  by_cases c : ∀ k < 3, |P k| ≤ 48
  --> c : ∀ k < 3, |P k| ≤ 48
  · obtain ⟨a, b⟩ := F.f5.2 m h
    --> a : bn m 4 = m;  b : ∀ x < 4, bn m x = 0
    have := tree F P m (by linarith [F.f5.1]) fun k q => by simpa [bx, b k (by omega), b 3 (by omega)] using c k q
    --> this : ∑ j ∈ range NS, bc (bn m 4) j * TE j (pt P) ≤ bK (bn m 4)
    rwa [a] at this
  --> c : ¬∀ k < 3, |P k| ≤ 48
  push Not at c; obtain ⟨k, q, c⟩ := c
  --> k : ℕ;  q : k < 3;  c : 48 < |P k|
  have : 0 ≤ bL m := by interval_cases m; /-> h : 0 < 2  ⊢ 0 ≤ bL 0 -/ exacts [F.f7.1, F.f7.2.1]
  refine (sum_le_sum fun j e => farb (m := m) j P _ k q ?_).trans (sub_nonneg.1 this)
  --> j : ℕ;  e : j ∈ range NS  ⊢ P k ≤ blo m j k ∨ bhi m j k ≤ P k
  have := F.f7.2.2 m h j (mem_range.1 e) k q; /-> this : -48 ≤ blo m j k ∧ bhi m j k ≤ 48 -/ grind
lemma cc_p (j) : 0 < cc j := lt_max_of_lt_right (by norm_num)
lemma tv_e (j) : tv j = √(π/sa (ts j))^3 := p32_eq _
lemma tv_p (j) : 0 < tv j := by rw [tv_e]; have := sa_p (ts j); /-> this : 0 < sa (ts j)  ⊢ 0 < √(π / sa (ts j)) ^ 3 -/ positivity
lemma surj {n M} (h : ∀ z, QF n z M = 0 → ∀ i < n, z i = 0) (a : ℕ → ℝ) : ∃ z, ∀ j < n, vm n z M j = a j := by
  have e (z : Fin n → ℝ) : ∃ y : ℕ → ℝ, ∀ i : Fin n, y i = z i := ⟨fun i => if q : i < n then z ⟨i,q⟩ else 0, by simp⟩
  obtain ⟨z, k⟩ := LinearMap.surjective_of_injective (f := Matrix.vecMulLinear (Matrix.of fun i j : Fin n => M i j)) ((injective_iff_map_eq_zero _).2 fun z k => by
    --> z : Fin n → ℝ;  k : (Matrix.of fun i j => M ↑i ↑j).vecMulLinear z = 0  ⊢ z = 0
    obtain ⟨y, q⟩ := e z; ext i; rw [← q]; refine h y ?_ i i.2
    --> y : ℕ → ℝ;  q : ∀ (i : Fin n), y ↑i = z i;  i : Fin n  ⊢ QF n y M = 0
    have k (j : Fin n) : ∑ i, z i*M i j = 0 := congrFun k j
    rw [QF, sum_comm]; simp [sum_range, q, ← sum_mul, k]) fun i => a i
  --> z : Fin n → ℝ;  k : (Matrix.of fun i j => M ↑i ↑j).vecMulLinear z = fun i => a ↑i
  obtain ⟨y, q⟩ := e z
  --> y : ℕ → ℝ;  q : ∀ (i : Fin n), y ↑i = z i
  exact ⟨y, fun j l => by simp only [vm, sum_range, q]; /-> j : ℕ;  l : j < n  ⊢ ∑ x, z x * M (↑x) j = a j -/ exact congrFun k ⟨j,l⟩⟩
lemma st0 (F : Facts) {f} (n : Nice f) : ∑ j ∈ range NS, cc j*(ip vol (TE j) f^2/tv j) ≤ be*kin f f + ∑ k ∈ range NF, ip vol (Ff k) f^2 := by
  have Q (z e) : QF NS z (fun i j => Kk i j e) = QF NS z K0 + e*∑ i ∈ range NS, tv i/cc i*z i^2 := by simp only [Kk, QF_add, QF_dg, mul_sum, mul_div_assoc, mul_assoc]
  have p (z : ℕ → ℝ) (i) (_ : i ∈ range NS) : 0 ≤ tv i/cc i*z i^2 := by have := tv_p i; have := cc_p i; /-> this✝ : 0 < tv i;  this : 0 < cc i -/ positivity
  let a (j) := ip vol (TE j) f
  obtain ⟨z, h⟩ := surj (n := NS) (M := fun i j => Kk i j 0.0000002) (fun z e i l => by
    --> z : ℕ → ℝ;  e : (QF NS z fun i j => Kk i j 2e-7) = 0;  i : ℕ;  l : i < NS  ⊢ z i = 0
    have k : 0 ≤ QF NS z _ := F.f8 z
    --> k : 0 ≤ QF NS z fun i j => Kk i j 1e-7
    rw [Q] at k e
    --> e : QF NS z K0 + 2e-7 * ∑ i ∈ range NS, tv i / cc i * z i ^ 2 = 0
    --> k : 0 ≤ QF NS z K0 + 1e-7 * ∑ i ∈ range NS, tv i / cc i * z i ^ 2
    simpa [(tv_p i).ne', (cc_p i).ne'] using (sum_eq_zero_iff_of_nonneg (p z)).1 (by linarith [sum_nonneg (p z)]) i (mem_range.2 l)) a
  --> z : ℕ → ℝ;  h : ∀ j < NS, vm NS z (fun i j => Kk i j 2e-7) j = a j
  have B (w : ℕ → ℝ) : ∑ i ∈ range NS, ∑ j ∈ range NS, z i*Kk i j 0.0000002*w j = ∑ j ∈ range NS, w j*a j := by
    rw [sum_comm]; sc j q; rw [← sum_mul, ← h j (mem_range.1 q), mul_comm]; /-> j : ℕ;  q : j ∈ range NS  ⊢ w j * ∑ i ∈ range NS, z i * Kk i j 2e-7 = w j * vm NS z (fun i j => Kk i j 2e-7) j -/ rfl
  have b0 := F.f0.2.1
  --> b0 : 0 < be
  have sp (i) := one_div_pos.2 (sa_p (ts i))
  --> sp : ∀ (i : ℕ), 0 < 1 / sa (ts i)
  have H : 2*∑ j ∈ range NS, z j*a j ≤ be*kin f f + QF NS z K0 := by
    have := mul_le_mul_of_nonneg_left (hm1 n (range NS) (fun i => z i*tv i/be) _ (fun i => SX (ts i)) sp) b0.le
    --> this : be * (2 * ∑ i ∈ range NS, z i * tv i / be * ip vol (_root_.NG (1 / sa (ts i)) (SX (ts i))) f) ≤ be * (kin f f + ∑ i ∈ range NS, z i * tv i / be * ∑ j ∈ range NS, z j * tv j / be * (cou (1 / sa (ts i) + 1 / sa (ts j)) (ds (SX (ts i)) (SX (ts j))) / (4 * π)))
    rw [mul_add] at this; refine le_of_eq_of_le ?_ (this.trans_eq ?_)
    --> this : … ≤ be * kin f f + be * …
    --> ⊢ 2 * ∑ j ∈ range NS, z j * a j = be * (2 * ∑ i ∈ range NS, z i * tv i / be * ip vol (_root_.NG (1 / sa (ts i)) (SX (ts i))) f)
    · simp only [mul_sum, a, TE, Ex_NG (sa_p _), ip_cm, tv_e]; sc; /-> x✝¹ : ℕ;  x✝ : x✝¹ ∈ range NS  ⊢ 2 * (z x✝¹ * (√(π / sa (ts x✝¹)) ^ 3 * ip vol (_root_.NG (1 / sa (ts x✝¹)) (SX (ts x✝¹))) f)) = be * (2 * (z x✝¹ * √(π / sa (ts x✝¹)) ^ 3 / be * ip vol (_root_.NG (1 / sa (ts x✝¹)) (SX (ts x✝¹))) f)) -/ field_simp
    --> this : … ≤ be * kin f f + be * …
    --> ⊢ be * kin f f + be * ∑ i ∈ range NS, z i * tv i / be * ∑ j ∈ range NS, z j * tv j / be * (cou (1 / sa (ts i) + 1 / sa (ts j)) (ds (SX (ts i)) (SX (ts j))) / (4 * π)) = be * kin f f + QF NS z K0
    · congr 1; simp only [QF, mul_sum, K0, coul_eq (add_pos (sp _) (sp _)), sd_eq, PI]; sc; sc; generalize cou _ _ = y; /-> x✝³ : ℕ;  x✝² : x✝³ ∈ range NS;  x✝¹ : ℕ;  x✝ : x✝¹ ∈ range NS;  y : ℝ  ⊢ be * (z x✝³ * tv x✝³ / be * (z x✝¹ * tv x✝¹ / be * (y / (4 * π)))) = z x✝³ * (tv x✝³ * tv x✝¹ * y / (4 * π * be)) * z x✝¹ -/ field_simp
  let w (j) := -(cc j*a j/tv j)
  have k : 0 ≤ QF NS z (fun i j => Kk i j 0.0000002 + ∑ k ∈ range NF, KF i k*KF j k) + ∑ i ∈ range NS, ∑ j ∈ range NS, z i*Kk i j 0.0000002*(2*w j) + ∑ i ∈ range NS, w i*(tv i/cc i)*w i := by
    refine (F.f9 fun i => if i < NS then z i else w (i-NS)).trans_eq ?_
    --> ⊢ (∑ i ∈ range (NS + NS), ∑ j ∈ range (NS + NS), (if i < NS then z i else w (i - NS)) * (fun i j => if i < NS then if j < NS then … else 2 * Kk i (j - NS) 2e-7 else if i = j then tv (i - NS) / cc (i - NS) else 0) i j * if j < NS then z j else w (j - NS)) = (QF NS z fun i j => Kk i j 2e-7 + ∑ k ∈ range NF, KF i k * KF j k) + … + …
    rw [sum_range_add]; congr 1
    --> ⊢ (∑ x ∈ range NS, ∑ j ∈ range (NS + NS), (if x < NS then z x else w (x - NS)) * … x j * if j < NS then z j else w (j - NS)) = …
    · rw [QF, ← sum_add_distrib]; sc i q; rw [sum_range_add]; congr 1 <;> sc j r <;> simp [mem_range.1 q, mem_range.1 r]; /-> i : ℕ;  q : i ∈ range NS;  j : ℕ;  r : j ∈ range NS  ⊢ z i * (2 * Kk i j 2e-7) * w j = z i * Kk i j 2e-7 * (2 * w j) -/ ring
    --> ⊢ (∑ x ∈ range NS, ∑ j ∈ range (NS + NS), (if NS + x < NS then z (NS + x) else w (NS + x - NS)) * … (NS + x) j * if j < NS then z j else w (j - NS)) = …
    · sc i q; /-> i : ℕ;  q : i ∈ range NS  ⊢ (∑ j ∈ range (NS + NS), (if NS + i < NS then z (NS + i) else w (NS + i - NS)) * … (NS + i) j * if j < NS then z j else w (j - NS)) = w i * (tv i / cc i) * w i -/ simp [-mul_ite, mul_ite _ _ (tv i/cc i) 0, mem_range.1 q, ite_mul]
  have e (k) : ∑ i ∈ range NS, z i*KF i k = ip vol (Ff k) f := by
    rw [Ff, ip_lc (fun j => (TE_n j).l) n.l, ← B]; simp only [KF, mul_sum]; sc; sc; /-> x✝² : x✝³ ∈ range NS;  x✝ : x✝¹ ∈ range NS  ⊢ z x✝³ * (FP k x✝¹ * Kk x✝³ x✝¹ 2e-7) = z x✝³ * Kk x✝³ x✝¹ 2e-7 * FP k x✝¹ -/ ring
  have e2 : ∑ j ∈ range NS, 2*w j*a j + ∑ i ∈ range NS, w i*(tv i/cc i)*w i = -∑ j ∈ range NS, cc j*(ip vol (TE j) f^2/tv j) := by
    rw [← sum_add_distrib, ← sum_neg_distrib]; sc i _h; have := tv_p i; have := cc_p i; simp only [w, a]; /-> i : ℕ;  _h : i ∈ range NS;  this✝ : 0 < tv i;  this : 0 < cc i  ⊢ 2 * -(cc i * ip vol (TE i) f / tv i) * ip vol (TE i) f + -(cc i * ip vol (TE i) f / tv i) * (tv i / cc i) * -(cc i * ip vol (TE i) f / tv i) = -(cc i * (ip vol (TE i) f ^ 2 / tv i)) -/ fs
  rw [B, QF_add, QF_sum] at k; simp only [QF_mul, e, ← sq] at k
  --> k : 0 ≤ (QF NS z fun i j => Kk i j 2e-7) + ∑ x ∈ range NF, ip vol (Ff x) f ^ 2 + ∑ j ∈ range NS, 2 * w j * a j + …
  have e3 : QF NS z (fun i j => Kk i j 0.0000002) = _ := B z
  --> e3 : (QF NS z fun i j => Kk i j 2e-7) = ∑ j ∈ range NS, z j * a j
  linarith [Q z 0.0000002, sum_nonneg (p z)]
lemma st1 (F : Facts) {f} (n : Nice f) : de*ip vol f f ≤ ka*kin f f - Qv Uf f - 3*Qv Df f + ∑ k ∈ range NF, ip vol (Ff k) f^2 := by
  have a := (((Qh Uf_b n.l).add ((Qh Df_b n.l).cm 3)).add ((n.l.hi n.l).cm de)).le (HI.sum (range NS) fun j _ => (Qh (TE_n j).b n.l).cm (cc j)) fun x => by
    --> x : Space
    --> ⊢ Uf x * (f x * f x) + 3 * (Df x * (f x * f x)) + de * (f x * f x) ≤ ∑ i ∈ range NS, cc i * (TE i x * (f x * f x))
    have := cloud F 0 (by omega) x
    --> this : ∑ j ∈ range NS, bc 0 j * TE j x ≤ bK 0
    simp only [bc, bK, if_true, sub_mul, add_mul, sum_sub_distrib, sum_add_distrib, mul_assoc, ← mul_sum] at this
    --> this : ∑ x_1 ∈ range NS, cu x_1 * TE x_1 x + 3 * ∑ i ∈ range NS, cd i * TE i x - ∑ x_1 ∈ range NS, cc x_1 * TE x_1 x ≤ -mu - de
    rw [sum_tr F.f2.1 (fun j => cd j*TE j x) (by intro i h; simp [cd, h])] at this
    --> this : ∑ x_1 ∈ range NS, cu x_1 * TE x_1 x + 3 * ∑ i ∈ range NV, cd i * TE i x - ∑ x_1 ∈ range NS, cc x_1 * TE x_1 x ≤ -mu - de
    simp only [← mul_assoc, ← sum_mul, Uf_eq F.f0.2.2.2.2, Df]; /-> ⊢ (∑ j ∈ range NS, cu j * TE j x + mu) * f x * f x + (3 * ∑ v ∈ range NV, cd v * TE v x) * f x * f x + de * f x * f x ≤ (∑ i ∈ range NS, cc i * TE i x) * f x * f x -/ linarith [mul_le_mul_of_nonneg_right this (mul_self_nonneg (f x))]
  --> a : Qv Uf f + 3 * Qv Df f + de * ip vol f f ≤ ∑ i ∈ range NS, cc i * Qv (TE i) f
  have b := (HI.sum (range NS) fun j _ => (HI.of ((TE_n j).b.im n.gs.1)).cm (bc 1 j)).le (n.gs.cm eta) fun x => by
    --> x : Space  ⊢ ∑ i ∈ range NS, bc 1 i * (TE i x * _root_.gs f x) ≤ eta * _root_.gs f x
    simp only [← mul_assoc, ← sum_mul]; /-> ⊢ (∑ i ∈ range NS, bc 1 i * TE i x) * _root_.gs f x ≤ eta * _root_.gs f x -/ exact mul_le_mul_of_nonneg_right (cloud F 1 (by omega) x) (sum_nonneg fun _ _ => mul_self_nonneg _)
  --> b : ∑ i ∈ range NS, bc 1 i * ∫ (x : Space), TE i x * _root_.gs f x ∂vol ≤ eta * kin f f
  have c := sum_le_sum (s := range NS) fun j _ => mul_le_mul_of_nonneg_left (poinc (sa_p (ts j)) (SX (ts j)) n) (cc_p j).le
  --> c : ∑ i ∈ range NS, cc i * ∫ (x : Space), Ex (sa (ts i)) (SX (ts i)) x * (f x * f x) ≤ ∑ i ∈ range NS, cc i * (ip vol (Ex (sa (ts i)) (SX (ts i))) f ^ 2 / √(π / sa (ts i)) ^ 3 + (2 * sa (ts i))⁻¹ * ∫ (x : Space), Ex (sa (ts i)) (SX (ts i)) x * _root_.gs f x)
  have d := st0 F n
  --> d : ∑ j ∈ range NS, cc j * (ip vol (TE j) f ^ 2 / tv j) ≤ be * kin f f + ∑ k ∈ range NF, ip vol (Ff k) f ^ 2
  simp only [mul_add, sum_add_distrib, ← tv_e] at c
  --> c : … ≤ ∑ x ∈ range NS, cc x * (ip vol (Ex (sa (ts x)) (SX (ts x))) f ^ 2 / tv x) + ∑ x ∈ range NS, cc x * ((2 * sa (ts x))⁻¹ * ∫ (x_1 : Space), Ex (sa (ts x)) (SX (ts x)) x_1 * _root_.gs f x_1)
  simp only [bc, one_ne_zero, if_false, div_eq_mul_inv, mul_assoc, TE] at b
  --> b : ∑ i ∈ range NS, cc i * ((2 * sa (ts i))⁻¹ * ∫ (x : Space), Ex (sa (ts i)) (SX (ts i)) x * _root_.gs f x ∂vol) ≤ eta * kin f f
  simp only [Qv, TE, be] at a d ⊢; linarith
end Numerics
end
end
section
open MeasureTheory Real Finset Function
noncomputable section
namespace Numerics
def Lg (i : ℕ) := lc (range 3 ×ˢ range 3) (fun p => lcg i p.1 p.2) fun p => Dd i p.1 p.2
lemma Lg_l (i) : L2 vol (Lg i) := .lc fun _ => Dd_l _ _ _
lemma kin_D (i) {f} (n : Nice f) : kin (Dg i) f = ip vol (Lg i) f := by
  rw [Dg, Gs, kin_G (sa_p _) _ _ n]; congr 1; ext x; simp only [Lg, LG, lc, sum_product]; symm; rw [sum_range]; sc y _h; sc; congr 1
  --> x : Space;  y : Fin 3;  _h : y ∈ univ;  x✝ : x✝¹ ∈ range 3
  --> ⊢ lcg i (↑y) x✝¹ = lco (sa (gs i)) (gk i ↑y) x✝¹
  · simp [lcg, lcf, lco]
  --> x : Space;  y : Fin 3;  _h : y ∈ univ;  x✝ : x✝¹ ∈ range 3
  --> ⊢ Dd i (↑y) x✝¹ x = G (sa (gs i)) (SX (gs i)) (update (fun x => gk i ↑x) y (gk i ↑y + 2 - 2 * x✝¹)) x
  · simp only [Dd, Gs]; congr 1; ext z; /-> z : Fin 3  ⊢ kd i (↑y) x✝¹ ↑z = update (fun x => gk i ↑x) y (gk i ↑y + 2 - 2 * x✝¹) z -/ by_cases h : z = y <;> simp [kd, h, Fin.val_inj]
lemma lov_eq (i j z t) : ip vol (Lg i) (Dd j z t) = lov i j z t := by simp only [Lg, ip_lc (fun p : ℕ × ℕ => Dd_l i p.1 p.2) (Dd_l _ _ _), sum_product, ovd_eq, lov]
def JJ (i y a j z b : ℕ) := ∑ v ∈ range (NU+1), PF (gs i) (gs j) v * ∏ x ∈ range 3, o1 (kd i y a x) (kd j z b x) (sa (gs j)) (va v) (sdx (gs i) (gs j) x) (sdx (ts v) (gs i) x) (1/(sa (gs i)+sa (gs j)+va v))
lemma JJ_h (i y a j z b) : ip vol (fun x => Uf x * Dd i y a x) (Dd j z b) = JJ i y a j z b :=
  ((HI.sum (range (NU+1)) fun v _ => (hi_sh (gs i) (gs j) (kd i y a) (kd j z b) (va_p v) (sx (ts v))).cm (vw v)).cg (fun x => by simp only [Uf, sum_mul, Dd, SX]; sc; ring) (by simp only [JJ, PF, sd_eq, SX, sdx, mul_assoc])).2
def Hx (i : ℕ) (x : Space) := ka * Lg i x - Uf x * Dg i x
lemma UD (i) : L2 vol fun x => Uf x * Dg i x := Uf_b.l2 (Dg_l i)
lemma Hx_l (i) : L2 vol (Hx i) := ((Lg_l i).cm _).sub (UD i)
lemma Hx_i (i) {f} (l : L2 vol f) : ip vol (Hx i) f = ka*ip vol (Lg i) f - ip vol (fun x => Uf x*Dg i x) f := by unfold Hx; /-> ⊢ ip vol (fun x => ka * Lg i x - Uf x * Dg i x) f = ka * ip vol (Lg i) f - ip vol (fun x => Uf x * Dg i x) f -/ rw [ip_sub ((Lg_l i).cm _) (UD i) l, ip_cm]
lemma H1_eq (i j) : ip vol (Hx i) (Dg j) = H1 i j := by
  rw [Hx_i i (Dg_l j), ← Dd1, ← Dd1, lov_eq, JJ_h]; /-> ⊢ ka * lov i j 0 1 - JJ i 0 1 j 0 1 = H1 i j -/ simp only [H1, JJ, o3, pr3, kd1]
lemma DL_h (i j) : HI vol (fun x => Df x*(Dg i x*Dg j x)) (if i < j then DL0 j i else DL0 i j) := by
  have k (i j) (h : ¬ i < j) : HI vol (fun x => Df x*(Dg i x*Dg j x)) (DL0 i j) :=
    (HI.sum (range NV) fun v _ => (hi_sh (gs i) (gs j) (gk i) (gk j) (sa_p (ts v)).le (sx (ts v))).cm (cd v)).cg (fun x => by simp only [Df, sum_mul, Dg, TE, SX]; sc; ring) (by
      --> h : ¬i < j
      --> ⊢ DL0 i j = ∑ i_1 ∈ range NV, cd i_1 * (pre (sa (gs i)) (sa (gs j)) (sa (ts i_1)) (sd (gs i) (gs j)) (ds (SX (gs i)) (pt (sx (ts i_1)))) (ds (SX (gs j)) (pt (sx (ts i_1)))) (1 / (sa (gs i) + sa (gs j) + sa (ts i_1))) * ∏ x ∈ range 3, o1 (gk i x) (gk j x) (sa (gs j)) (sa (ts i_1)) (sdx (gs i) (gs j) x) (sx (ts i_1) x - sx (gs i) x) (1 / (sa (gs i) + sa (gs j) + sa (ts i_1))))
      rw [DL0, if_neg h]; sc v _h; /-> v : ℕ;  _h : v ∈ range NV  ⊢ (long) -/ by_cases z : cd v = 0 <;> simp only [z, PD, o3, pr3, sd_eq, SX, sdx, mul_assoc, if_true, if_false, zero_mul])
  split_ifs with h; /-> h : i < j  ⊢ HI vol (fun x => Df x * (Dg i x * Dg j x)) (DL0 j i) -/ exacts [(k j i (by omega)).cg (fun _ => by ring) rfl, k i j h]
def U2 (x : Space) := ∑ q ∈ range NQ, qw q * Ex (qa q) (pt (qc q)) x + rest
lemma qa_p (q) : 0 ≤ qa q := add_nonneg (va_p _) (va_p _)
lemma U2_b : Bd U2 := (Bd.sum fun q _ => (Bd.c _).mul (Ex_bd (qa_p q) _)).add (.c _)
lemma U2_le (F : Facts) (x) : Uf x*Uf x ≤ U2 x := by
  let T (v) := vw v * Ex (va v) (SX (ts v)) x
  have m (v w) : T v*T w = vK v w * Ex (va v+va w) (pt fun x => if NU ≤ v ∧ NU ≤ w then 0 else (va v*sx (ts v) x+va w*sx (ts w) x)/(va v+va w)) x := by
    by_cases h : NU ≤ v ∧ NU ≤ w
    --> h : NU ≤ v ∧ NU ≤ w
    · simp [T, vK, h, va, not_lt.2 h.1, not_lt.2 h.2]
    --> h : ¬(NU ≤ v ∧ NU ≤ w)
    simp only [T, vK, h, if_false]
    --> ⊢ vw v * Ex (va v) (SX (ts v)) x * (vw w * Ex (va w) (SX (ts w)) x) = vw v * vw w * rexp (-(va v * va w / (va v + va w)) * sd (ts v) (ts w)) * Ex (va v + va w) (pt fun x => …) x
    rw [mul_mul_mul_comm, Ex_mul (by have := sa_p (ts v); have := sa_p (ts w); unfold va; grind), sd_eq, ← mul_assoc]; /-> ⊢ vw v * vw w * rexp (-(va v * va w / (va v + va w)) * ds (SX (ts v)) (SX (ts w))) * Ex (va v + va w) (mid (va v) (SX (ts v)) (va w) (SX (ts w))) x = vw v * vw w * rexp (-(va v * va w / (va v + va w)) * ds (SX (ts v)) (SX (ts w))) * … -/ rfl
  have a : ∑ q ∈ range NQ, qw q * Ex (qa q) (pt (qc q)) x = ∑ v ∈ range (NU+1), ∑ w ∈ range (NU+1), cnt v w*(T v*T w) := by
    simp only [cnt, Nat.cast_sum, sum_mul, sum_comm (t := range NQ)]; sc q h
    --> q : ℕ;  h : q ∈ range NQ
    --> ⊢ qw q * Ex (qa q) (pt (qc q)) x = ∑ x ∈ range (NU + 1), ∑ x_1 ∈ range (NU + 1), ↑(if q1 q = x ∧ q2 q = x_1 then qm q else 0) * (T x * T x_1)
    obtain ⟨b, c⟩ := F.f10 q (mem_range.1 h)
    --> b : q1 q < NU + 1;  c : q2 q < NU + 1
    rw [sum_eq_single_of_mem _ (mem_range.2 b) (by intro _ _ h; simp [h.symm]), sum_eq_single_of_mem _ (mem_range.2 c) (by intro _ _ h; simp [h.symm]), if_pos ⟨rfl, rfl⟩, m, qw, mul_assoc]; /-> ⊢ ↑(qm q) * (vK (q1 q) (q2 q) * Ex (qa q) (pt (qc q)) x) = ↑(qm q) * (vK (q1 q) (q2 q) * Ex (va (q1 q) + va (q2 q)) (pt fun x => if NU ≤ q1 q ∧ NU ≤ q2 q then 0 else (va (q1 q) * sx (ts (q1 q)) x + va (q2 q) * sx (ts (q2 q)) x) / (va (q1 q) + va (q2 q))) x) -/ rfl
  have b : ∑ v ∈ range (NU+1), ∑ w ∈ range (NU+1), (T v*T w - 2⁻¹*(cnt v w*(T v*T w)) - 2⁻¹*(cnt w v*(T w*T v))) ≤ rest := sum_le_sum fun v _ => sum_le_sum fun w _ => by
    --> v : ℕ;  x✝¹ : v ∈ range (NU + 1);  w : ℕ;  x✝ : w ∈ range (NU + 1)
    --> ⊢ T v * T w - 2⁻¹ * (↑(cnt v w) * (T v * T w)) - 2⁻¹ * (↑(cnt w v) * (T w * T v)) ≤ |(1 - (↑(cnt v w) + ↑(cnt w v)) / 2) * vK v w|
    rw [mul_comm (T w), m]; generalize pt _ = C
    --> C : Space
    --> ⊢ vK v w * Ex (va v + va w) C x - 2⁻¹ * (↑(cnt v w) * (vK v w * Ex (va v + va w) C x)) - 2⁻¹ * (↑(cnt w v) * (vK v w * Ex (va v + va w) C x)) ≤ …
    linarith [mul_le_mul (le_abs_self ((1-((cnt v w : ℝ)+cnt w v)/2)*vK v w)) (Ex_le (add_nonneg (va_p v) (va_p w)) C x) (Ex_pos _ _ _).le (abs_nonneg _)]
  have c := a.trans sum_comm
  --> c : ∑ q ∈ range NQ, qw q * Ex (qa q) (pt (qc q)) x = ∑ y ∈ range (NU + 1), ∑ x ∈ range (NU + 1), ↑(cnt x y) * (T x * T y)
  simp only [sum_sub_distrib, ← mul_sum, ← sum_mul] at b
  --> b : (∑ i ∈ range (NU + 1), T i) * ∑ i ∈ range (NU + 1), T i - 2⁻¹ * ∑ i ∈ range (NU + 1), ∑ i_1 ∈ range (NU + 1), ↑(cnt i i_1) * (T i * T i_1) - 2⁻¹ * ∑ i ∈ range (NU + 1), ∑ i_1 ∈ range (NU + 1), ↑(cnt i_1 i) * (T i_1 * T i) ≤ rest
  change (∑ v ∈ _, T v)*(∑ v ∈ _, T v) ≤ _; unfold U2; /-> ⊢ (∑ v ∈ range (NU + 1), T v) * ∑ v ∈ range (NU + 1), T v ≤ ∑ q ∈ range NQ, qw q * Ex (qa q) (pt (qc q)) x + rest -/ linarith
def Er (i j : ℕ) := ∫ x, (U2 x-Uf x*Uf x)*(Dg i x*Dg j x)
lemma Er_h (i j) : HI vol (fun x => (U2 x-Uf x*Uf x)*(Dg i x*Dg j x)) (Er i j) := .of ((U2_b.sub (Uf_b.mul Uf_b)).im ((Dg_l i).int (Dg_l j)))
lemma Wd_b (F : Facts) {i j} (hi : i < NB) (hj : j < NB) (h : sr (gs j) ≤ sr (gs i)) : |ip vol (Hx i) (Hx j) + Er i j - Wd i j| ≤ We i*We j := by
  have b := (F.f12 (gs i) (F.f11 i hi) (gs j) (F.f11 j hj)).resolve_left (by omega)
  --> b : bad (gs i) (gs j) = 0
  unfold bad at b; extract_lets p w u hp T T0 U J ex at b
  --> p w : ℕ → ℝ;  u : ℕ → ℕ → ℝ;  hp : ℕ → ℝ;  T : ℕ → ℕ → ℕ → ℕ → ℝ;  T0 : ℕ → ℕ → ℕ → ℝ
  --> U : ℕ → ℕ → ℕ → ℕ → ℝ;  J : ℕ → ℕ → ℕ → ℕ → ℕ → ℕ → ℝ;  ex : ℕ → ℕ → ℝ
  --> b : (∑ i_1 ∈ range NB, if gs i_1 = gs i then ∑ j_1 ∈ range NB, if gs j_1 = gs j then if |ex i_1 j_1 - Wd i_1 j_1| ≤ We i_1 * We j_1 then 0 else 1 else 0 else 0) = 0
  have b := sum_eq_zero_iff.1 b i (mem_range.2 hi); rw [if_pos rfl] at b
  --> b : (∑ j_1 ∈ range NB, if gs j_1 = gs j then if |ex i j_1 - Wd i j_1| ≤ We i * We j_1 then 0 else 1 else 0) = 0
  have b := sum_eq_zero_iff.1 b j (mem_range.2 hj); rw [if_pos rfl] at b
  --> b : (if |ex i j - Wd i j| ≤ We i * We j then 0 else 1) = 0
  have b := of_not_not fun q => one_ne_zero ((if_neg q).symm.trans b)
  --> b : |ex i j - Wd i j| ≤ We i * We j
  refine le_of_eq_of_le ?_ b; congr 2
  --> ⊢ ip vol (Hx i) (Hx j) + Er i j = ex i j
  have eJ (y a z b) : J i y a j z b = JJ i y a j z b := by simp only [J, JJ, pr3, U]
  have e1 : Er i j = ∑ q ∈ range NQ, T0 (gk i 0) (gk j 0) q*T 1 (gk i 1) (gk j 1) q*T 2 (gk i 2) (gk j 2) q + rest*ov i j - ip vol (fun x => Uf x*Dg i x) (fun x => Uf x*Dg j x) := by
    refine ((((HI.sum (range NQ) fun q _ => (hi_sh (gs i) (gs j) (gk i) (gk j) (qa_p q) (qc q)).cm (qw q)).add (((Dg_l i).hi (Dg_l j)).cm rest)).sub ((UD i).hi (UD j))).cg (fun x => ?_) ?_).2
    --> x : Space
    --> ⊢ (U2 x - Uf x * Uf x) * (Dg i x * Dg j x) = ∑ i_1 ∈ range NQ, qw i_1 * (Gs (gs i) (gk i) x * Gs (gs j) (gk j) x * Ex (qa i_1) (pt (qc i_1)) x) + rest * (Dg i x * Dg j x) - Uf x * Dg i x * (Uf x * Dg j x)
    · simp only [U2, mul_left_comm (qw _), ← mul_sum, Dg]; /-> ⊢ (∑ q ∈ range NQ, qw q * Ex (qa q) (pt (qc q)) x + rest - Uf x * Uf x) * (Gs (gs i) (gk i) x * Gs (gs j) (gk j) x) = … * ∑ i ∈ range NQ, qw i * Ex (qa i) (pt (qc i)) x + rest * (Gs (gs i) (gk i) x * Gs (gs j) (gk j) x) - Uf x * Gs (gs i) (gk i) x * (Uf x * Gs (gs j) (gk j) x) -/ ring
    have d (s q) : ds (SX s) (pt (qc q)) = qd s q := by rw [ds_comm]; /-> ⊢ ds (pt (qc q)) (SX s) = qd s q -/ exact ds_pt _ _
    rw [ov_eq]; congr 2; sc; /-> x✝ : x✝¹ ∈ range NQ  ⊢ T0 (gk i 0) (gk j 0) x✝¹ * T 1 (gk i 1) (gk j 1) x✝¹ * T 2 (gk i 2) (gk j 2) x✝¹ = qw x✝¹ * (pre (sa (gs i)) (sa (gs j)) (qa x✝¹) (sd (gs i) (gs j)) (ds (SX (gs i)) (pt (qc x✝¹))) (ds (SX (gs j)) (pt (qc x✝¹))) (1 / (sa (gs i) + sa (gs j) + qa x✝¹)) * ∏ x ∈ range 3, o1 (gk i x) (gk j x) (sa (gs j)) (qa x✝¹) (sdx (gs i) (gs j) x) (qc x✝¹ x - sx (gs i) x) (1 / (sa (gs i) + sa (gs j) + qa x✝¹))) -/ simp only [T0, T, w, u, hp, p, pr3, o1_eq, os_eq, d, qdx, mul_assoc]
  have L (i) {f} (l : L2 vol f) : ip vol (Lg i) f = ∑ y ∈ range 3, ∑ a ∈ range 3, lcg i y a*ip vol f (Dd i y a) := by rw [ip_comm, Lg, ip_lc' (fun _ => Dd_l _ _ _) l, sum_product]
  have e2 (y a) : ip vol (fun x => Uf x*Dg i x) (Dd j y a) = JJ i 0 1 j y a := by rw [← JJ_h, Dd1]
  have e3 (y a) : ip vol (fun x => Uf x*Dg j x) (Dd i y a) = JJ i y a j 0 1 := by rw [← JJ_h, Dd1]; unfold ip; congr 1; ext; /-> x✝ : Space  ⊢ (fun x => Uf x * Dg j x) x✝ * Dd i y a x✝ = (fun x => Uf x * Dd i y a x) x✝ * Dg j x✝ -/ ring
  rw [e1, Hx_i i (Hx_l j), ip_comm _ (Hx j), ip_comm _ (Hx j), Hx_i j (Lg_l i), Hx_i j (UD i), L j (Lg_l i), L j (UD i), ip_comm _ (Lg i), L i (UD j), ip_comm (fun x => Uf x*Dg j x) (fun x => Uf x*Dg i x)]
  simp only [ex, ifz, eJ, e2, e3, lov_eq]; ring
lemma HH_b (F : Facts) (a) : QF NB a (fun i j => ip vol (Hx i) (Hx j)) ≤ QF NB a HH := by
  have p : 0 ≤ QF NB a Er := (integral_nonneg fun x => mul_nonneg (sub_nonneg.2 (U2_le F x)) (mul_self_nonneg _)).trans_eq (Qw Er_h NB a a).2
  have q : QF NB a (fun i j => ip vol (Hx i) (Hx j) + Er i j - if sr (gs j) ≤ sr (gs i) then Wd i j else Wd j i) ≤ (∑ i ∈ range NB, |We i*a i|)^2 := by
    rw [sq, sum_mul_sum]; refine sum_le_sum fun i hi => sum_le_sum fun j hj => (le_abs_self _).trans ?_
    --> i : ℕ;  hi : i ∈ range NB;  j : ℕ;  hj : j ∈ range NB
    --> ⊢ |a i * (fun i j => …) i j * a j| ≤ |We i * a i| * |We j * a j|
    rw [mem_range] at hi hj
    --> hi : i < NB;  hj : j < NB
    have : |ip vol (Hx i) (Hx j) + Er i j - if sr (gs j) ≤ sr (gs i) then Wd i j else Wd j i| ≤ |We i*We j| := by
      refine le_trans ?_ (le_abs_self _); split_ifs with h; /-> h : sr (gs j) ≤ sr (gs i)  ⊢ |ip vol (Hx i) (Hx j) + Er i j - Wd i j| ≤ We i * We j -/ exact Wd_b F hi hj h
      --> h : ¬sr (gs j) ≤ sr (gs i)  ⊢ |ip vol (Hx i) (Hx j) + Er i j - Wd j i| ≤ We i * We j
      rw [ip_comm, mul_comm, show Er i j = Er j i by simp only [Er, mul_comm (Dg i _)]]; /-> ⊢ |ip vol (Hx j) (Hx i) + Er j i - Wd j i| ≤ We j * We i -/ exact Wd_b F hj hi (by omega)
    simp only [abs_mul] at this ⊢; grw [this]; /-> this : |ip vol (Hx i) (Hx j) + Er i j - if sr (gs j) ≤ sr (gs i) then Wd i j else Wd j i| ≤ |We i| * |We j|  ⊢ |a i| * (|We i| * |We j|) * |a j| ≤ |We i| * |a i| * (|We j| * |a j|) -/ linarith
  have r := q.trans sq_sum_le_card_mul_sum_sq
  --> r : (QF NB a fun i j => ip vol (Hx i) (Hx j) + Er i j - if sr (gs j) ≤ sr (gs i) then Wd i j else Wd j i) ≤ ↑(#(range NB)) * ∑ i ∈ range NB, |We i * a i| ^ 2
  unfold HH; simp only [QF_add, QF_sub, QF_dg, sq_abs, card_range, mul_pow, mul_assoc, ← mul_sum] at r ⊢; /-> r : ((QF NB a fun i j => ip vol (Hx i) (Hx j)) + QF NB a Er - QF NB a fun i j => …) ≤ ↑NB * ∑ x ∈ range NB, We x ^ 2 * a x ^ 2  ⊢ … ≤ (QF NB a fun i j => if sr (gs j) ≤ sr (gs i) then Wd i j else Wd j i) + ↑NB * ∑ i ∈ range NB, We i ^ 2 * a i ^ 2 -/ linarith
def Vv (n : ℕ) := if n < ND then Dg n else Hx (n-ND)
lemma Vv_l (n) : L2 vol (Vv n) := by unfold Vv; split_ifs; /-> h✝ : n < ND  ⊢ L2 vol (Dg n) -/ exacts [Dg_l _, Hx_l _]
lemma GM_e {m n} (h : m < ND ∨ n < ND) : GM m n = ip vol (Vv m) (Vv n) := by
  unfold GM Vv; split_ifs; rw [ov_eq]; rw [ip_comm, H1_eq]; rw [H1_eq]; /-> h✝¹ : ¬m < ND;  h✝ : ¬n < ND  ⊢ HH (m - ND) (n - ND) = ip vol (Hx (m - ND)) (Hx (n - ND)) -/ omega
lemma GM_b (F : Facts) (a) : ip vol (lc (range NX) a Vv) (lc (range NX) a Vv) ≤ QF NX a GM := by
  rw [Qg Vv_l]; simp only [QF, NX]; rw [sum_range_add, sum_range_add]
  --> ⊢ ∑ x ∈ range ND, ∑ j ∈ range (ND + NB), a x * ip vol (Vv x) (Vv j) * a j + ∑ x ∈ range NB, ∑ j ∈ range (ND + NB), a (ND + x) * ip vol (Vv (ND + x)) (Vv j) * a j ≤ ∑ x ∈ range ND, ∑ j ∈ range (ND + NB), a x * GM x j * a j + ∑ x ∈ range NB, ∑ j ∈ range (ND + NB), a (ND + x) * GM (ND + x) j * a j
  refine add_le_add (le_of_eq (by sc i h; sc; rw [GM_e (.inl (mem_range.1 h))])) ?_
  --> ⊢ ∑ x ∈ range NB, ∑ j ∈ range (ND + NB), a (ND + x) * ip vol (Vv (ND + x)) (Vv j) * a j ≤ ∑ x ∈ range NB, ∑ j ∈ range (ND + NB), a (ND + x) * GM (ND + x) j * a j
  simp only [sum_range_add, sum_add_distrib]
  --> ⊢ ∑ x ∈ range NB, ∑ j ∈ range ND, … + ∑ x ∈ range NB, ∑ x_1 ∈ range NB, a (ND + x) * ip vol (Vv (ND + x)) (Vv (ND + x_1)) * a (ND + x_1) ≤ ∑ x ∈ range NB, ∑ j ∈ range ND, a (ND + x) * GM (ND + x) j * a j + ∑ x ∈ range NB, ∑ x_1 ∈ range NB, a (ND + x) * GM (ND + x) (ND + x_1) * a (ND + x_1)
  refine add_le_add (le_of_eq (by sc; sc i h; rw [GM_e (.inr (mem_range.1 h))])) ?_
  --> ⊢ ∑ x ∈ range NB, ∑ x_1 ∈ range NB, a (ND + x) * ip vol (Vv (ND + x)) (Vv (ND + x_1)) * a (ND + x_1) ≤ ∑ x ∈ range NB, ∑ x_1 ∈ range NB, a (ND + x) * GM (ND + x) (ND + x_1) * a (ND + x_1)
  simpa [QF, Vv, GM] using HH_b F fun i => a (ND+i)
def UU (k : ℕ) := lc (range NX) (uc k) Vv
lemma UU_l (k) : L2 vol (UU k) := .lc Vv_l
lemma UG_e (n k) : UG n k = ∑ m ∈ range NX, uc k m*GM n m := by simp only [UG, ifz]
lemma UU_w {k o l} {c : ℕ → ℝ} (h : o+l ≤ ND) (e : ∀ n, uc k n = if o ≤ n ∧ n < o+l then c (n-o) else 0) : UU k = lc (range l) c fun i => Dg (o+i) := by
  ext x; simp only [UU, lc, e, ite_mul, zero_mul, ← sum_filter]
  --> x : Space
  --> ⊢ ∑ a ∈ range NX with o ≤ a ∧ a < o + l, c (a - o) * Vv a x = ∑ x_1 ∈ range l, c x_1 * Dg (o + x_1) x
  rw [show {n ∈ range NX | o ≤ n ∧ n < o+l} = Ico o (o+l) by ext; simp [NX]; omega, sum_Ico_eq_sum_range, Nat.add_sub_cancel_left]
  --> ⊢ ∑ k ∈ range l, c (o + k - o) * Vv (o + k) x = ∑ x_1 ∈ range l, c x_1 * Dg (o + x_1) x
  sc i q; have := mem_range.1 q; /-> i : ℕ;  q : i ∈ range l;  this : i < l  ⊢ c (o + i - o) * Vv (o + i) x = c i * Dg (o + i) x -/ rw [Vv, if_pos (by omega), Nat.add_sub_cancel_left]
lemma UU_f (F : Facts) {k} (h : k < NF) : UU (NO+NO+k) = Ff k := by
  rw [UU_w (c := FP k) F.f0.2.2.2.1 fun n => by rw [uc, if_neg (by omega), if_neg (by omega), if_pos (by omega), Nat.add_sub_cancel_left]]
  --> ⊢ (lc (range NS) (FP k) fun i => Dg (NB + i)) = Ff k
  ext x; unfold Ff lc; sc j q; rw [TE, ← G0]; simp only [Dg, Gs, ts, F.f1 j (mem_range.1 q) _ (Fin.isLt _)]; /-> x : Space;  j : ℕ;  q : j ∈ range NS  ⊢ FP k j * G (sa (gs (NB + j))) (SX (gs (NB + j))) (fun x => 0) x = FP k j * G (sa (gs (NB + j))) (SX (gs (NB + j))) 0 x -/ rfl
lemma cert (F : Facts) (S : ∀ {f}, Nice f → de*ip vol f f ≤ ka*kin f f - Qv Uf f - 3*Qv Df f + ∑ k ∈ range NF, ip vol (Ff k) f^2) {f} (n : Nice f) :
    0 ≤ ka*kin f f - Qv Uf f - Qv Df f + ∑ k ∈ range NK, ip vol (UU (NO+NO+NF+k)) f^2 + ∑ L ∈ range NO, ip vol (UU L) f*(2*ip vol (UU (NO+L)) f - (∑ c ∈ range 2, ∑ a ∈ range NO, eps c a L)*ip vol (UU L) f) - QF NO (fun L => ip vol (UU L) f) XX := by
  obtain ⟨a, ha⟩ : ∃ a : ℕ → ℝ, ∀ k, ip vol (UU k) f = a k := ⟨_, fun _ => rfl⟩
  simp only [ha]
  --> ⊢ 0 ≤ ka * kin f f - Qv Uf f - Qv Df f + ∑ x ∈ range NK, a (NO + NO + NF + x) ^ 2 + ∑ x ∈ range NO, a x * (2 * a (NO + x) - (∑ c ∈ range 2, ∑ a ∈ range NO, eps c a x) * a x) - QF NO (fun L => a L) XX
  let y := vm NR a YY; let z := vm NR a ZZ; let r := vm NR a RC
  let χ := lc (range NB) y Dg; let e (x) := f x - χ x; let h := lc (range NB) y Hx; let ρ := lc (range NX) r Vv
  have nχ : Nice χ := .lc Dg_n
  have ne : Nice e := n.sub nχ
  have lh : L2 vol h := .lc Hx_l
  have lρ : L2 vol ρ := .lc Vv_l
  have dl {l} (q : l < NR) : ∑ k ∈ range NR, a k*((if k = l then 1 else 0 : ℕ) : ℝ) = a l := by simp [q]
  have ae {l} (q : l < NR) : ∑ k ∈ range NR, a k*AE k l = ip vol (UU l) e := by
    rw [ip_sub' n.l nχ.l (UU_l l), ha, ip_lc' Dg_l (UU_l l)]; simp only [AE, mul_sub, sum_sub_distrib, dl q, vm_s]; congr 1; sc i w
    --> i : ℕ;  w : i ∈ range NB  ⊢ vm NR a YY i * UG i l = y i * ip vol (UU l) (Dg i)
    have w : i < ND := by linarith [mem_range.1 w, F.f0.2.2.2.1, NS.zero_le]
    rw [ip_comm, UU, ip_lc' Vv_l (Dg_l i), UG_e]; simp only [GM_e (.inl w), show Vv i = Dg i from if_pos w]; /-> ⊢ vm NR a YY i * ∑ x ∈ range NX, uc l x * ip vol (Dg i) (Vv x) = y i * ∑ x ∈ range NX, uc l x * ip vol (Dg i) (Vv x) -/ rfl
  have R (k) (g : ℕ → ℝ) : ∑ m ∈ range NX, RC k m*g m = ∑ l ∈ range NR, ZZ k l*∑ m ∈ range NX, uc l m*g m - ∑ i ∈ range NB, YY k i*g (ND+i) := by
    simp only [RC, sub_mul, sum_sub_distrib]; congr 1; /-> ⊢ ∑ x ∈ range NX, (∑ l ∈ range NR, ZZ k l * uc l x) * g x = … -/ exact (vm_s ..).symm
    --> ⊢ ∑ x ∈ range NX, (if x < ND then 0 else YY k (x - ND)) * g x = ∑ i ∈ range NB, YY k i * g (ND + i)
    rw [NX, sum_range_add, sum_eq_zero fun i q => by simp [mem_range.1 q]]; /-> ⊢ 0 + ∑ x ∈ range NB, (if ND + x < ND then 0 else YY k (ND + x - ND)) * g (ND + x) = ∑ i ∈ range NB, YY k i * g (ND + i) -/ simp
  have e1 : ip vol ρ e = QF NR a (fun k l => ∑ m ∈ range NR, ZZ k m*AE l m) - ip vol h e := by
    rw [ip_lc Vv_l ne.l, ← vm_s, ip_lc Hx_l ne.l, QF_sum]; simp only [R, mul_sub, sum_sub_distrib]; rw [vm_s, vm_s NR a YY]; congr 1
    --> ⊢ ∑ j ∈ range NR, vm NR a ZZ j * ∑ m ∈ range NX, uc j m * ip vol (Vv m) e = ∑ k ∈ range NR, QF NR a fun k_1 l => ZZ k_1 k * AE l k
    · sc m q; rw [QF_mul, ae (mem_range.1 q), UU, ip_lc Vv_l ne.l]; /-> m : ℕ;  q : m ∈ range NR  ⊢ vm NR a ZZ m * ∑ m_1 ∈ range NX, uc m m_1 * ip vol (Vv m_1) e = (∑ i ∈ range NR, a i * ZZ i m) * ∑ i ∈ range NX, uc m i * ip vol (Vv i) e -/ rfl
    --> ⊢ ∑ j ∈ range NB, vm NR a YY j * ip vol (Vv (ND + j)) e = ∑ i ∈ range NB, y i * ip vol (Hx i) e
    · simp [Vv, y]
  have e2 : ip vol ρ ρ ≤ QF NR a fun k l => ∑ n ∈ range NX, RC k n*RG n l := (GM_b F r).trans_eq (by
    --> ⊢ QF NX r GM = QF NR a fun k l => ∑ n ∈ range NX, RC k n * RG n l
    rw [QF_e, QF_sum]; sc; rw [QF_mul, ← vm_s]; simp only [R, RG, UG_e]; /-> x✝¹ : ℕ;  x✝ : x✝¹ ∈ range NX  ⊢ r x✝¹ * ∑ x ∈ range NR, a x * (∑ l ∈ range NR, ZZ x l * ∑ m ∈ range NX, uc l m * GM x✝¹ m - ∑ i ∈ range NB, YY x i * GM x✝¹ (ND + i)) = (∑ i ∈ range NR, a i * RC i x✝¹) * ∑ x ∈ range NR, a x * (∑ l ∈ range NR, ZZ x l * ∑ m ∈ range NX, uc l m * GM x✝¹ m - ∑ i ∈ range NB, YY x i * GM x✝¹ (ND + i)) -/ rfl)
  have e3 : QF NR a (fun k l => ∑ i ∈ range NB, YY k i*HY i l) = ip vol h χ - 1.5*Qv Df χ := by
    trans QF NB y HD
    --> ⊢ (QF NR a fun k l => ∑ i ∈ range NB, YY k i * HY i l) = QF NB y HD
    · rw [QF_sum, QF_e]; sc; rw [QF_mul, ← vm_s]; /-> x✝¹ : ℕ;  x✝ : x✝¹ ∈ range NB  ⊢ (∑ i ∈ range NR, a i * YY i x✝¹) * ∑ i ∈ range NR, a i * HY x✝¹ i = y x✝¹ * ∑ i ∈ range NR, a i * ∑ j ∈ range NB, YY i j * HD x✝¹ j -/ rfl
    --> ⊢ QF NB y HD = ip vol h χ - 1.5 * Qv Df χ
    unfold HD; rw [QF_sub, QF_cm, ip_ll Hx_l Dg_l, QF_e]; simp only [H1_eq]; congr 2; /-> ⊢ (QF NB y fun i j => if i < j then DL0 j i else DL0 i j) = Qv Df χ -/ exact (Qw DL_h NB y y).2.symm
  have e4 : QF NR a (fun k l => ∑ f ∈ range NF, AE k (NO+NO+f)*AE l (NO+NO+f)) = ∑ k ∈ range NF, ip vol (Ff k) e^2 := by
    rw [QF_sum]; sc k q; have q := mem_range.1 q; /-> k : ℕ;  q✝ : k ∈ range NF;  q : k < NF  ⊢ (QF NR a fun k_1 l => AE k_1 (NO + NO + k) * AE l (NO + NO + k)) = ip vol (Ff k) e ^ 2 -/ rw [QF_mul, ae (by unfold NR; omega), UU_f F q, sq]
  have e5 : QF NR a (fun k l => ∑ f ∈ range NK, ((if k = NO+NO+NF+f then 1 else 0 : ℕ) : ℝ)*((if l = NO+NO+NF+f then 1 else 0 : ℕ) : ℝ)) = ∑ k ∈ range NK, a (NO+NO+NF+k)^2 := by
    rw [QF_sum]; sc k q; have q := mem_range.1 q; /-> k : ℕ;  q✝ : k ∈ range NK;  q : k < NK  ⊢ (QF NR a fun k_1 l => ↑(if k_1 = NO + NO + NF + k then 1 else 0) * ↑(if l = NO + NO + NF + k then 1 else 0)) = a (NO + NO + NF + k) ^ 2 -/ rw [QF_mul, dl (by unfold NR; omega), sq]
  have e6 (d : ℕ → ℝ) : QF NR a (fun k l => ∑ L ∈ range NO, ((if k = L then 1 else 0 : ℕ) : ℝ)*(2*((if l = NO+L then 1 else 0 : ℕ) : ℝ) - d L*((if l = L then 1 else 0 : ℕ) : ℝ))) = ∑ L ∈ range NO, a L*(2*a (NO+L) - d L*a L) := by
    rw [QF_sum]; sc k q; have q := mem_range.1 q; rw [QF_mul]; simp [mul_sub, show k < NR by unfold NR; omega, show NO+k < NR by unfold NR; omega]; /-> k : ℕ;  q✝ : k ∈ range NO;  q : k < NO  ⊢ a k * (a (NO + k) * 2) - a k * (a k * d k) = a k * (2 * a (NO + k)) - a k * (d k * a k) -/ ring
  have e7 : QF NR a (fun k l => if k < NO ∧ l < NO then XX k l else 0) = QF NO a XX := by
    have l : NO ≤ NR := by unfold NR; /-> ⊢ NO ≤ NO + NO + NF + NK -/ omega
    rw [QF, sum_tr l _ (by intro i h; simp [h]), QF]; sc i p; rw [sum_tr l _ (by intro i h; simp [h])]; sc j q; /-> i : ℕ;  p : i ∈ range NO;  j : ℕ;  q : j ∈ range NO  ⊢ (a i * if i < NO ∧ j < NO then XX i j else 0) * a j = a i * XX i j * a j -/ simp [mem_range.1 p, mem_range.1 q]
  have Q : 0 ≤ QF NR a _ := F.f16 a
  --> Q : 0 ≤ QF NR a fun k l => QQ k l
  simp only [QQ, QF_add, QF_sub, QF_cm, QF_dv] at Q; rw [e3, e4, e5, e6, e7] at Q
  --> Q : 0 ≤ (2 * QF NR a fun i j => ∑ m ∈ range NR, ZZ i m * AE j m) - (QF NR a fun i j => ∑ n ∈ range NX, RC i n * RG n j) / de + (ip vol h χ - 1.5 * Qv Df χ) - ∑ k ∈ range NF, ip vol (Ff k) e ^ 2 + ∑ k ∈ range NK, a (NO + NO + NF + k) ^ 2 + ∑ L ∈ range NO, a L * (2 * a (NO + L) - (∑ c ∈ range 2, ∑ a ∈ range NO, eps c a L) * a L) - QF NO a XX
  have hf {g} (m : Nice g) : ip vol h g = ka*kin χ g - ip vol (fun x => Uf x*χ x) g := by
    rw [ip_lc Hx_l m.l, kin_lc Dg_n m, show (fun x => Uf x*χ x) = lc (range NB) y fun i x => Uf x*Dg i x by ext; simp only [χ, lc, mul_sum, mul_left_comm], ip_lc UD m.l, mul_sum, ← sum_sub_distrib]
    --> ⊢ ∑ i ∈ range NB, y i * ip vol (Hx i) g = ∑ x ∈ range NB, (ka * (y x * kin (Dg x) g) - y x * ip vol (fun x_1 => Uf x_1 * Dg x x_1) g)
    sc; rw [Hx_i _ m.l, kin_D _ m]; /-> x✝¹ : ℕ;  x✝ : x✝¹ ∈ range NB  ⊢ y x✝¹ * (ka * ip vol (Lg x✝¹) g - ip vol (fun x => Uf x * Dg x✝¹ x) g) = ka * (y x✝¹ * ip vol (Lg x✝¹) g) - y x✝¹ * ip vol (fun x => Uf x * Dg x✝¹ x) g -/ ring
  have u := Uf_b.l2 nχ.l
  --> u : L2 vol fun x => Uf x * χ x
  have p := (((Qh Uf_b n.l).add (Qh Df_b n.l)).add (u.hi nχ.l)).le ((((Qh Uf_b ne.l).add ((u.hi n.l).cm 2)).add ((Qh Df_b ne.l).cm 3)).add ((Qh Df_b nχ.l).cm 1.5)) fun x => by
    --> x : Space
    --> ⊢ Uf x * (f x * f x) + Df x * (f x * f x) + Uf x * χ x * χ x ≤ Uf x * (e x * e x) + 2 * (Uf x * χ x * f x) + 3 * (Df x * (e x * e x)) + 1.5 * (Df x * (χ x * χ x))
    simp only [e]; /-> ⊢ … ≤ Uf x * ((f x - χ x) * (f x - χ x)) + 2 * (Uf x * χ x * f x) + 3 * (Df x * ((f x - χ x) * (f x - χ x))) + 1.5 * (Df x * (χ x * χ x)) -/ linarith [mul_nonneg (Df_p x) (sq_nonneg (2*f x-3*χ x))]
  --> p : Qv Uf f + Qv Df f + ip vol (fun x => Uf x * χ x) χ ≤ Qv Uf e + 2 * ip vol (fun x => Uf x * χ x) f + 3 * Qv Df e + 1.5 * Qv Df χ
  have s := S ne; rw [kin_ss n nχ] at s
  --> s : de * ip vol e e ≤ ka * (kin f f - 2 * kin χ f + kin χ χ) - Qv Uf e - 3 * Qv Df e + ∑ k ∈ range NF, ip vol (Ff k) e ^ 2
  have d0 := F.f0.1
  --> d0 : 0 < de
  have c : 2*ip vol ρ e ≤ de*ip vol e e + ip vol ρ ρ/de := by
    have := ip_am (ne.l.cm de) lρ; simp only [ip_cm, ip_cm'] at this; rw [← sub_le_iff_le_add', le_div_iff₀ d0]; /-> this : 2 * (de * ip vol ρ e) ≤ de * (de * ip vol e e) + ip vol ρ ρ  ⊢ (2 * ip vol ρ e - de * ip vol e e) * de ≤ ip vol ρ ρ -/ linarith
  rw [ip_sub' n.l nχ.l lh] at e1
  --> e1 : ip vol ρ e = (QF NR a fun k l => ∑ m ∈ range NR, ZZ k m * AE l m) - (ip vol h f - ip vol h χ)
  linarith [hf n, hf nχ, div_le_div_of_nonneg_right e2 d0.le]
end Numerics
end
end
section
open MeasureTheory Real Finset Function
noncomputable section
namespace Numerics
def Pp (A i : ℕ) := Dg (po A+i)
lemma Pp_l (A i) : L2 vol (Pp A i) := Dg_l _
def Ob (L : ℕ) := lc (range (pn (oa L))) (oc L) (Pp (oa L))
lemma Ob_l (L) : L2 vol (Ob L) := .lc (Pp_l _)
lemma Ob_n (L) : ip vol (Ob L) (Ob L) = onn L := by rw [Ob, ip_ll (Pp_l _) (Pp_l _)]; /-> ⊢ ∑ i ∈ range (pn (oa L)), oc L i * ∑ j ∈ range (pn (oa L)), oc L j * ip vol (Pp (oa L) i) (Pp (oa L) j) = onn L -/ simp only [Pp, ov_eq, onn]
lemma ma7 (c m) : ma c m < 7 := Nat.mod_lt _ (by omega)
lemma oa7 (c) : oa c < 7 := Nat.mod_lt _ (by omega)
lemma eri_h (F : Facts) {t A B j l} (i k) (h : 0 ≤ t) (a : A < 7) (b : B < 7) (hj : j ∈ range (pn A)) (hl : l ∈ range (pn B)) :
    ∫ p, Gm t p*(tp (Pp A i) (Pp A j) p*tp (Pp B k) (Pp B l) p) = eri t A i j B k l := by
  have o {A j} (a : A < 7) (h : j ∈ range (pn A)) (x : Fin 3) : pk A j x ≤ 1 := by
    have := ((F.f13 A a).2.2.1 j (mem_range.1 h)).2; obtain ⟨x, _⟩ := x; simp only; /-> this : pk A j 0 + pk A j 1 + pk A j 2 ≤ 1;  x : ℕ;  isLt✝ : x < 3  ⊢ pk A j x ≤ 1 -/ interval_cases x <;> omega
  refine ((hi_I4 h (sa_p (ps A i)) (sa_p (ps B k)) (sa_p (ps A j)) (sa_p (ps B l)) (SX (ps A i)) (SX (ps B k)) (SX (ps A j)) (SX (ps B l)) (fun x => pk A i x) (fun x => pk B k x) _ _ (o a hj) (o b hl)).cg (fun p => by simp only [tp, Pp, Dg, Gs, ps, pk]; ring) ?_).2
  --> ⊢ eri t A i j B k l = I4 t (sa (ps A i)) (SX (ps A i)) (fun x => pk A i ↑x) (sa (ps B k)) (SX (ps B k)) (fun x => pk B k ↑x) (sa (ps A j)) (SX (ps A j)) (fun x => pk A j ↑x) (sa (ps B l)) (SX (ps B l)) fun x => pk B l ↑x
  have m (A i B k) : mid (sa (ps A i)) (SX (ps A i)) (sa (ps B k)) (SX (ps B k)) = pt (pP A i B k) := rfl
  have e (i k j l u d s v e r h) : (if i+k+j+l = 0 then 1 else epo i k j l u d s v e r h) = epol i k j l u d s v e r h := by
    simp only [epo, epol, os_eq]; split_ifs with q q q <;> simp at q
    --> q : ((i = 0 ∧ k = 0) ∧ j = 0) ∧ l = 0
    --> ⊢ 1 = OS j l v e r * OS i k u d s + h * (↑j * (v + e) ^ l + ↑l * v ^ j) * OS (i + 1) k u d s + h ^ 2 * ↑j * ↑l * OS (i + 2) k u d s
    · simp [q, OS, mo]
    --> q✝ : ¬i + k + j + l = 0;  q : j = 0 ∧ l = 0
    --> ⊢ OS i k u d s = OS j l v e r * OS i k u d s + h * (↑j * (v + e) ^ l + ↑l * v ^ j) * OS (i + 1) k u d s + h ^ 2 * ↑j * ↑l * OS (i + 2) k u d s
    · simp [q, OS, mo]
    --> q✝¹ : ¬i + k + j + l = 0;  q✝ : ¬j + l = 0;  q : j = 0 ∨ l = 0
    --> ⊢ OS j l v e r * OS i k u d s + h * (↑j * (v + e) ^ l + ↑l * v ^ j) * OS (i + 1) k u d s + 0 = OS j l v e r * OS i k u d s + h * (↑j * (v + e) ^ l + ↑l * v ^ j) * OS (i + 1) k u d s + h ^ 2 * ↑j * ↑l * OS (i + 2) k u d s
    · rcases q with q|q <;> simp [q]
    --> q✝¹ : ¬i + k + j + l = 0;  q✝ : ¬j + l = 0;  q : ¬j = 0 ∧ ¬l = 0
    --> ⊢ OS j l v e r * OS i k u d s + h * (↑j * (v + e) ^ l + ↑l * v ^ j) * OS (i + 1) k u d s + h ^ 2 * ↑j * ↑l * OS (i + 2) k u d s = OS j l v e r * OS i k u d s + h * (↑j * (v + e) ^ l + ↑l * v ^ j) * OS (i + 1) k u d s + h ^ 2 * ↑j * ↑l * OS (i + 2) k u d s
    · rfl
  simp only [eri, I4, m, e, ds_pt, p32_eq, pK, sd_eq, PI, Fin.prod_univ_three, mul_one_div, mul_div_assoc (_+_) (_*_)]; rfl
def P2 (c m : ℕ) (C : ℕ → ℕ → ℝ) := lc (range (pn (ma c m)) ×ˢ range (pn (ma c m))) (fun q => C q.1 q.2) fun q => tp (Pp (ma c m) q.1) (Pp (ma c m) q.2)
lemma P2_l (c m C) : L2 vol (P2 c m C) := .lc fun _ => Lt (Pp_l _ _) (Pp_l _ _)
lemma P2_i (F : Facts) {t} (h : 0 ≤ t) (c m n C D) : HI vol (fun p => Gm t p*(P2 c m C p*P2 c n D p))
    (∑ i ∈ range (pn (ma c m)), ∑ j ∈ range (pn (ma c m)), C i j*∑ k ∈ range (pn (ma c n)), ∑ l ∈ range (pn (ma c n)), D k l*eri t (ma c m) i j (ma c n) k l) :=
  (HI.sum _ fun i _ => HI.sum _ fun j a => (HI.sum _ fun k _ => HI.sum _ fun l b => HI.cm ⟨(Gm_bd h).im ((Lt (Pp_l _ _) (Pp_l _ _)).int (Lt (Pp_l _ _) (Pp_l _ _))), eri_h F i k h (ma7 c m) (ma7 c n) a b⟩ (D k l)).cm (C i j)).cg
    (fun p => by simp only [P2, lc]; rw [sum_mul_sum]; simp only [sum_product, mul_sum]; sc; sc; sc; sc; ring) rfl
def Ft (c m t : ℕ) (p : Space × Space) := Gm (ev t) p*P2 c m (CF c m t) p
lemma Ft_l (c m t) : L2 vol (Ft c m t) := (Gm_bd (ev_p t)).l2 (P2_l _ _ _)
def FF (c m : ℕ) (p : Space × Space) := ∑ t ∈ range (NT+1), Ft c m t p
lemma FF_l (c m) : L2 vol (FF c m) := .sum fun _ _ => Ft_l _ _ _
lemma FF_n (F : Facts) (c m) : ip vol (FF c m) (FF c m) = FN c m := by
  refine ((HI.sum (range (NT+1)) fun t _ => HI.sum (range (NT+1)) fun u _ => P2_i F (add_nonneg (ev_p t) (ev_p u)) c m m (CF c m t) (CF c m u)).cg (fun p => ?_) ?_).2
  --> p : Space × Space
  --> ⊢ FF c m p * FF c m p = ∑ i ∈ range (NT + 1), ∑ i_1 ∈ range (NT + 1), Gm (ev i + ev i_1) p * (P2 c m (CF c m i) p * P2 c m (CF c m i_1) p)
  · rw [FF, sum_mul_sum]; sc; sc; simp only [Ft, Gm, Ex, neg_add, add_mul, exp_add]; /-> x✝² : x✝³ ∈ range (NT + 1);  x✝ : x✝¹ ∈ range (NT + 1)  ⊢ rexp (-ev x✝³ * ds p.2 p.1) * P2 c m (CF c m x✝³) p * (rexp (-ev x✝¹ * ds p.2 p.1) * P2 c m (CF c m x✝¹) p) = rexp (-ev x✝³ * ds p.2 p.1) * rexp (-ev x✝¹ * ds p.2 p.1) * (P2 c m (CF c m x✝³) p * P2 c m (CF c m x✝¹) p) -/ ring
  --> ⊢ FN c m = ∑ i ∈ range (NT + 1), ∑ i_1 ∈ range (NT + 1), ∑ i_2 ∈ range (pn (ma c m)), ∑ j ∈ range (pn (ma c m)), CF c m i i_2 j * ∑ k ∈ range (pn (ma c m)), ∑ l ∈ range (pn (ma c m)), CF c m i_1 k l * eri (ev i + ev i_1) (ma c m) i_2 j (ma c m) k l
  · have z (p : Prop) (a b : ℝ) [Decidable (p ∧ a = 0)] : (if p ∧ a = 0 then 0 else a*b) = a*b := by split_ifs with h <;> simp [h]
    simp only [FN, z]; sc; rw [sum_comm (s := range (NT+1))]; sc; rw [sum_comm (s := range (NT+1))]; sc; rw [mul_sum]
lemma FF_e (c m p) : FF c m p = ∑ t ∈ range NT, cv t*(Gm (ev t) p*P2 c m (Phi c m t) p) + ∑ a ∈ range NO, ∑ b ∈ range NO, Ye c m a b*tp (Ob a) (Ob b) p := by
  rw [FF, sum_range_succ]; congr 1
  --> ⊢ ∑ x ∈ range NT, Ft c m x p = ∑ t ∈ range NT, cv t * (Gm (ev t) p * P2 c m (Phi c m t) p)
  · sc t h; simp only [Ft, P2, lc, CF, mem_range.1 h, if_true, mul_sum]; sc; /-> t : ℕ;  h : t ∈ range NT;  x✝¹ : ℕ × ℕ;  x✝ : x✝¹ ∈ range (pn (ma c m)) ×ˢ range (pn (ma c m))  ⊢ Gm (ev t) p * (cv t * Phi c m t x✝¹.1 x✝¹.2 * tp (Pp (ma c m) x✝¹.1) (Pp (ma c m) x✝¹.2) p) = cv t * (Gm (ev t) p * (Phi c m t x✝¹.1 x✝¹.2 * tp (Pp (ma c m) x✝¹.1) (Pp (ma c m) x✝¹.2) p)) -/ ring
  --> ⊢ Ft c m NT p = ∑ a ∈ range NO, ∑ b ∈ range NO, Ye c m a b * tp (Ob a) (Ob b) p
  simp only [Ft, ev, CF, lt_irrefl, if_false, Gm, Ex0, one_mul, P2, lc, sum_mul]; rw [sum_comm]; sc a _h
  --> a : ℕ;  _h : a ∈ range NO
  --> ⊢ ∑ x ∈ range (pn (ma c m)) ×ˢ range (pn (ma c m)), (if oa a = ma c m then oc a x.1 * ∑ b ∈ range NO, Ye c m a b * oc b x.2 else 0) * tp (Pp (ma c m) x.1) (Pp (ma c m) x.2) p = …
  by_cases h : oa a = ma c m; swap; /-> h : ¬oa a = ma c m -/ simp [Ye, Ym, h]
  --> h : oa a = ma c m
  simp only [h, if_true, mul_sum, sum_mul]; rw [sum_comm]; sc b _h
  --> b : ℕ;  _h : b ∈ range NO
  --> ⊢ ∑ x ∈ …, oc a x.1 * (Ye c m a b * oc b x.2) * … = Ye c m a b * tp (Ob a) (Ob b) p
  by_cases k : oa b = ma c m; swap; /-> k : ¬oa b = ma c m -/ simp [Ye, Ym, k]
  --> k : oa b = ma c m
  simp only [tp, Ob, lc, h, k]; rw [sum_mul_sum]; simp only [sum_product, mul_sum]; sc; sc; /-> x✝² : x✝³ ∈ range (pn (ma c m));  x✝ : x✝¹ ∈ range (pn (ma c m))  ⊢ oc a x✝³ * (Ye c m a b * oc b x✝¹) * (Pp (ma c m) x✝³ p.1 * Pp (ma c m) x✝¹ p.2) = Ye c m a b * (oc a x✝³ * Pp (ma c m) x✝³ p.1 * (oc b x✝¹ * Pp (ma c m) x✝¹ p.2)) -/ ring
lemma FF_s (c m) : Sg (FF c m) (sg c m) := fun x y => by
  --> ⊢ FF c m (y, x) = sg c m * FF c m (x, y)
  have s : sg c m = 1 ∨ sg c m = -1 := by unfold sg; /-> ⊢ (if c = 0 ∧ ms c m = 0 then 1 else -1) = 1 ∨ (if c = 0 ∧ ms c m = 0 then 1 else -1) = -1 -/ split_ifs <;> simp
  simp only [FF_e, mul_add, P2, lc, sum_product, mul_sum]; congr 1
  --> ⊢ ∑ x_1 ∈ range NT, ∑ x_2 ∈ range (pn (ma c m)), ∑ i ∈ range (pn (ma c m)), cv x_1 * (Gm (ev x_1) (y, x) * (Phi c m x_1 x_2 i * tp (Pp (ma c m) x_2) (Pp (ma c m) i) (y, x))) = ∑ x_1 ∈ range NT, ∑ x_2 ∈ range (pn (ma c m)), ∑ i ∈ range (pn (ma c m)), sg c m * (cv x_1 * (Gm (ev x_1) (x, y) * (Phi c m x_1 x_2 i * tp (Pp (ma c m) x_2) (Pp (ma c m) i) (x, y))))
  · sc; rw [sum_comm]; sc; sc; simp only [Gm, Ex, ds_comm x, tp, Phi]; /-> x✝⁴ : x✝⁵ ∈ range NT;  x✝² : x✝³ ∈ range (pn (ma c m));  x✝ : x✝¹ ∈ range (pn (ma c m))  ⊢ cv x✝⁵ * (rexp (-ev x✝⁵ * ds y x) * ((Ph0 c m x✝⁵ x✝¹ x✝³ + sg c m * Ph0 c m x✝⁵ x✝³ x✝¹) * (Pp (ma c m) x✝¹ y * Pp (ma c m) x✝³ x))) = sg c m * (cv x✝⁵ * (rexp (-ev x✝⁵ * ds y x) * ((Ph0 c m x✝⁵ x✝³ x✝¹ + sg c m * Ph0 c m x✝⁵ x✝¹ x✝³) * (Pp (ma c m) x✝³ x * Pp (ma c m) x✝¹ y)))) -/ rcases s with s|s <;> rw [s] <;> ring
  --> ⊢ ∑ a ∈ range NO, ∑ b ∈ range NO, Ye c m a b * tp (Ob a) (Ob b) (y, x) = ∑ x_1 ∈ range NO, ∑ i ∈ range NO, sg c m * (Ye c m x_1 i * tp (Ob x_1) (Ob i) (x, y))
  · rw [sum_comm]; sc a _h; sc b _h; simp only [Ye, Ym, tp, and_comm (a := oa b = _)]; /-> a : ℕ;  _h✝ : a ∈ range NO;  b : ℕ;  _h : b ∈ range NO  ⊢ ((eps c b a + eps c a b) * if oa a = ma c m ∧ oa b = ma c m then Y0 c m b a + sg c m * Y0 c m a b else 0) * (Ob b y * Ob a x) = sg c m * (((eps c a b + eps c b a) * if oa a = ma c m ∧ oa b = ma c m then Y0 c m a b + sg c m * Y0 c m b a else 0) * (Ob a x * Ob b y)) -/ split_ifs <;> rcases s with s|s <;> rw [s] <;> ring
lemma eps_p (c a b) : 0 ≤ eps c a b := abs_nonneg _
lemma baz (F : Facts) {c} (hc : c < 2) (Φ) (l : L2 vol Φ) : ∑ m ∈ range (nm c), ip vol (FF c m) Φ^2 ≤ (∫ p, vv p * (Φ p * Φ p)) + ∑ a ∈ range NO, ∑ b ∈ range NO, eps c a b * (ip vol (tp (Ob a) (Ob b)) Φ^2 + ip vol (tp (Ob b) (Ob a)) Φ^2) := by
  let z (m) := ip vol (FF c m) Φ
  let o (a b) := ip vol (tp (Ob a) (Ob b)) Φ
  let g (t m) := ip vol (fun p => Gm (ev t) p*P2 c m (Phi c m t) p) Φ
  have hg (t m) : HI vol _ (g t m) := ((Gm_bd (ev_p t)).l2 (P2_l c m (Phi c m t))).hi l
  --> hg : ∀ (t m : ℕ), HI vol (fun x => Gm (ev t) x * P2 c m (Phi c m t) x * Φ x) (g t m)
  have ez (m) : z m = ∑ t ∈ range NT, cv t*g t m + ∑ a ∈ range NO, ∑ b ∈ range NO, Ye c m a b*o a b :=
    (((HI.sum _ fun t _ => (hg t m).cm (cv t)).add (HI.sum _ fun a _ => HI.sum _ fun b _ => ((Lt (Ob_l a) (Ob_l b)).hi l).cm (Ye c m a b))).cg (fun p => by simp only [FF_e, add_mul, sum_mul, mul_assoc]) rfl).2
  have Q : 0 ≤ QF (nm c) z _ := F.f15 c hc z
  --> Q : 0 ≤ QF (nm c) z fun m n => ↑(if m = n then 1 else 0) - ∑ t ∈ range NT, cv t * ∑ i ∈ range (pn (ma c m)), ∑ j ∈ range (pn (ma c m)), Phi c m t i j * EP c n t (ma c m) i j - ∑ a ∈ range NO, ∑ b ∈ range NO, Ye c m a b * Ym c n a b
  simp only [QF_sub, Nat.cast_ite, Nat.cast_one, Nat.cast_zero, QF_dg, one_mul] at Q
  --> Q : 0 ≤ (∑ x ∈ range (nm c), z x ^ 2 - QF (nm c) z fun i j => ∑ t ∈ range NT, cv t * ∑ i_1 ∈ range (pn (ma c i)), ∑ j_1 ∈ range (pn (ma c i)), Phi c i t i_1 j_1 * EP c j t (ma c i) i_1 j_1) - QF (nm c) z fun i j => ∑ a ∈ range NO, ∑ b ∈ range NO, Ye c i a b * Ym c j a b
  rw [QF_sum, QF_sum] at Q; simp only [QF_cm] at Q
  --> Q : 0 ≤ (∑ x ∈ range (nm c), z x ^ 2 - ∑ x ∈ range NT, cv x * QF (nm c) z fun i j => ∑ i_1 ∈ range (pn (ma c i)), ∑ j_1 ∈ range (pn (ma c i)), Phi c i x i_1 j_1 * EP c j x (ma c i) i_1 j_1) - ∑ k ∈ range NO, QF (nm c) z fun i j => ∑ b ∈ range NO, Ye c i k b * Ym c j k b
  have P (t m n) : HI vol (fun p => Gm (ev t) p*(P2 c m (Phi c m t) p*P2 c n (Phi c n t) p)) (∑ i ∈ range (pn (ma c m)), ∑ j ∈ range (pn (ma c m)), Phi c m t i j*EP c n t (ma c m) i j) :=
    (P2_i F (ev_p t) ..).cg (fun _ => rfl) (by
      --> t m n : ℕ
      --> ⊢ ∑ i ∈ range (pn (ma c m)), ∑ j ∈ range (pn (ma c m)), Phi c m t i j * EP c n t (ma c m) i j = ∑ i ∈ range (pn (ma c m)), ∑ j ∈ range (pn (ma c m)), Phi c m t i j * ∑ k ∈ range (pn (ma c n)), ∑ l ∈ range (pn (ma c n)), Phi c n t k l * eri (ev t) (ma c m) i j (ma c n) k l
      sc i a; sc j b; rw [mem_range] at a b; rw [EP, if_pos ⟨a,b⟩]; congr 1; sc k d; sc l e; /-> i : ℕ;  a : i < pn (ma c m);  j : ℕ;  b : j < pn (ma c m);  k : ℕ;  d : k ∈ range (pn (ma c n));  l : ℕ;  e : l ∈ range (pn (ma c n))  ⊢ (if Phi c n t k l = 0 then 0 else Phi c n t k l * ER t (ma c m) i j (ma c n) k l) = … -/ rw [ifz, ER, if_pos ⟨a,b,mem_range.1 d,mem_range.1 e⟩])
  have A := (HI.sum (range NT) fun t _ => (((HI.sum (range (nm c)) fun m _ => (hg t m).cm (z m)).cm (cv t)).cm 2).sub ((Qw (P t) (nm c) z z).cm (cv t))).le (.of (vv_b.im (l.int l))) fun p => by
    --> p : Space × Space
    --> ⊢ ∑ i ∈ range NT, (2 * (cv i * ∑ i_1 ∈ range (nm c), z i_1 * (Gm (ev i) p * P2 c i_1 (Phi c i_1 i) p * Φ p)) - cv i * (Gm (ev i) p * (lc (range (nm c)) z (fun i_1 => P2 c i_1 (Phi c i_1 i)) p * lc (range (nm c)) z (fun i_1 => P2 c i_1 (Phi c i_1 i)) p))) ≤ vv p * (Φ p * Φ p)
    rw [vv, sum_mul]; refine sum_le_sum fun t _ => ?_
    --> t : ℕ;  x✝ : t ∈ range NT
    --> ⊢ 2 * (cv t * ∑ i ∈ range (nm c), z i * (Gm (ev t) p * P2 c i (Phi c i t) p * Φ p)) - cv t * (Gm (ev t) p * (lc (range (nm c)) z (fun i => P2 c i (Phi c i t)) p * lc (range (nm c)) z (fun i => P2 c i (Phi c i t)) p)) ≤ cv t * Gm (ev t) p * (Φ p * Φ p)
    rw [show ∑ m ∈ range (nm c), z m*(Gm (ev t) p*P2 c m (Phi c m t) p*Φ p) = Gm (ev t) p*Φ p*lc (range (nm c)) z (fun m => P2 c m (Phi c m t)) p by rw [lc, mul_sum]; sc; /-> x✝ : x✝¹ ∈ range (nm c)  ⊢ z x✝¹ * (Gm (ev t) p * P2 c x✝¹ (Phi c x✝¹ t) p * Φ p) = Gm (ev t) p * Φ p * (z x✝¹ * P2 c x✝¹ (Phi c x✝¹ t) p) -/ ring]
    --> ⊢ 2 * (cv t * (Gm (ev t) p * Φ p * lc (range (nm c)) z (fun m => P2 c m (Phi c m t)) p)) - … ≤ cv t * Gm (ev t) p * (Φ p * Φ p)
    generalize lc _ _ _ p = y
    --> y : ℝ
    --> ⊢ 2 * (cv t * (Gm (ev t) p * Φ p * y)) - cv t * (Gm (ev t) p * (y * y)) ≤ cv t * Gm (ev t) p * (Φ p * Φ p)
    linarith [mul_nonneg (mul_nonneg (show 0 ≤ cv t from abs_nonneg _) (show 0 ≤ Gm (ev t) p from (Ex_pos _ _ _).le)) (sq_nonneg (Φ p-y))]
  --> A : ∑ i ∈ range NT, (2 * (cv i * ∑ i_1 ∈ range (nm c), z i_1 * g i i_1) - cv i * ∑ i_1 ∈ range (nm c), ∑ j ∈ range (nm c), (z i_1 * ∑ i_2 ∈ range (pn (ma c i_1)), ∑ j_1 ∈ range (pn (ma c i_1)), Phi c i_1 i i_2 j_1 * EP c j i (ma c i_1) i_2 j_1) * z j) ≤ ∫ (x : Space × Space), vv x * (Φ x * Φ x)
  have B : ∑ a ∈ range NO, ∑ b ∈ range NO, (2*∑ m ∈ range (nm c), z m*(Ye c m a b*o a b) - QF (nm c) z fun m n => Ye c m a b*Ym c n a b) ≤ ∑ a ∈ range NO, ∑ b ∈ range NO, (eps c a b*o a b^2+eps c b a*o a b^2) := sum_le_sum fun a _ => sum_le_sum fun b _ => by
    --> a : ℕ;  x✝¹ : a ∈ range NO;  b : ℕ;  x✝ : b ∈ range NO
    --> ⊢ (2 * ∑ m ∈ range (nm c), z m * (Ye c m a b * o a b) - QF (nm c) z fun m n => Ye c m a b * Ym c n a b) ≤ eps c a b * o a b ^ 2 + eps c b a * o a b ^ 2
    rw [QF_mul]; simp only [← mul_assoc, ← sum_mul]; simp only [Ye, mul_left_comm (z _), ← mul_sum]
    --> ⊢ 2 * ((eps c a b + eps c b a) * ∑ i ∈ range (nm c), z i * Ym c i a b) * o a b - ((eps c a b + eps c b a) * ∑ i ∈ range (nm c), z i * Ym c i a b) * ∑ i ∈ range (nm c), z i * Ym c i a b ≤ …
    linarith [mul_nonneg (add_nonneg (eps_p c a b) (eps_p c b a)) (sq_nonneg (o a b-∑ m ∈ range (nm c), z m*Ym c m a b))]
  have C : ∑ m ∈ range (nm c), z m^2 = ∑ t ∈ range NT, cv t*∑ m ∈ range (nm c), z m*g t m + ∑ a ∈ range NO, ∑ b ∈ range NO, ∑ m ∈ range (nm c), z m*(Ye c m a b*o a b) := by
    rw [swp]; simp only [sum_comm (t := range (nm c))]; /-> ⊢ ∑ m ∈ range (nm c), z m ^ 2 = ∑ j ∈ range (nm c), z j * ∑ i ∈ range NT, cv i * g i j + ∑ y ∈ range (nm c), ∑ x ∈ range NO, ∑ x_1 ∈ range NO, z y * (Ye c y x x_1 * o x x_1) -/ simp only [← mul_sum, ← sum_add_distrib, ← mul_add, ← ez, sq]
  simp only [sum_sub_distrib, sum_add_distrib, ← mul_sum _ _ (2:ℝ), QF_sum _ _ (range NO), mul_add] at A B Q ⊢
  --> A : 2 * ∑ i ∈ range NT, cv i * … - ∑ x ∈ range NT, cv x * ∑ i ∈ range (nm c), ∑ j ∈ range (nm c), (z i * ∑ i_1 ∈ range (pn (ma c i)), ∑ j_1 ∈ range (pn (ma c i)), Phi c i x i_1 j_1 * EP c j x (ma c i) i_1 j_1) * z j ≤ …
  --> B : (2 * ∑ i ∈ range NO, ∑ i_1 ∈ range NO, ∑ m ∈ range (nm c), z m * (Ye c m i i_1 * o i i_1) - ∑ x ∈ range NO, ∑ x_1 ∈ range NO, QF (nm c) z fun m n => Ye c m x x_1 * Ym c n x x_1) ≤ ∑ x ∈ range NO, ∑ x_1 ∈ range NO, eps c x x_1 * o x x_1 ^ 2 + ∑ x ∈ range NO, ∑ x_1 ∈ range NO, eps c x_1 x * o x x_1 ^ 2
  --> Q : 0 ≤ … - ∑ x ∈ range NO, ∑ k ∈ range NO, QF (nm c) z fun i j => Ye c i x k * Ym c j x k
  --> ⊢ … ≤ … + (∑ x ∈ range NO, ∑ x_1 ∈ range NO, eps c x x_1 * ip vol (tp (Ob x) (Ob x_1)) Φ ^ 2 + ∑ x ∈ range NO, ∑ x_1 ∈ range NO, eps c x x_1 * ip vol (tp (Ob x_1) (Ob x)) Φ ^ 2)
  rw [sum_comm (f := fun a b => eps c b a*o a b^2)] at B
  --> B : … ≤ … + ∑ y ∈ range NO, ∑ x ∈ range NO, eps c y x * o x y ^ 2
  simp only [QF, o, z] at A B C Q; linarith
def Cv (A t i j k : ℕ) := lc (range 2) (lc0 A t j k) fun d => G (la0 A t i j k) (RN A) fun x => lk1 A i j k d x
lemma la_p (A t i j k) : 0 < la0 A t i j k := by have := sa_p (ps A i); have := sa_p (ps A j); have := sa_p (ps A k); have := ev_p t; unfold la0; /-> this✝² : 0 < sa (ps A i);  this✝¹ : 0 < sa (ps A j);  this✝ : 0 < sa (ps A k);  this : 0 ≤ ev t  ⊢ 0 < sa (ps A i) + (sa (ps A j) + sa (ps A k)) * ev t / (sa (ps A j) + sa (ps A k) + ev t) -/ positivity
lemma Cv_l (A t i j k) : L2 vol (Cv A t i j k) := .lc fun _ => G_l2 (la_p ..) _ _
lemma Cv_e (F : Facts) {A i j k} (t) (a : A < 7) (hi : i ∈ range (pn A)) (hj : j ∈ range (pn A)) (hk : k ∈ range (pn A)) (x) : HI vol (fun y => Pp A i x*(Pp A j y*Pp A k y*Ex (ev t) x y)) (Cv A t i j k x) := by
  have f {i} (h : i ∈ range (pn A)) := (F.f13 A a).2.2.1 i (mem_range.1 h)
  --> f : ∀ {i : ℕ}, i ∈ range (pn A) → si (ps A i) = A ∧ pk A i 0 + pk A i 1 + pk A i 2 ≤ 1
  have e {i} (h : i ∈ range (pn A)) : Pp A i = G (sa (ps A i)) (RN A) fun x => pk A i x := by
    have := SX_eq (s := ps A i) (by rw [(f h).1]; omega); rw [(f h).1] at this; rw [← this]; /-> this : SX (ps A i) = RN A  ⊢ Pp A i = G (sa (ps A i)) (SX (ps A i)) fun x => pk A i ↑x -/ rfl
  have c {a b c : ℕ} (h : a+b+c ≤ 1) : a=0∧b=0∧c=0 ∨ a=1∧b=0∧c=0 ∨ a=0∧b=1∧c=0 ∨ a=0∧b=0∧c=1 := by omega
  rw [e hi, e hj, e hk]
  --> ⊢ HI vol (fun y => G (sa (ps A i)) (RN A) (fun x => pk A i ↑x) x * (G (sa (ps A j)) (RN A) (fun x => pk A j ↑x) y * G (sa (ps A k)) (RN A) (fun x => pk A k ↑x) y * Ex (ev t) x y)) (Cv A t i j k x)
  refine ((hi_G (by linarith [sa_p (ps A j), sa_p (ps A k), ev_p t]) ..).cm _).cg (fun _ => rfl) ?_
  --> ⊢ Cv A t i j k x = … * I3 (sa (ps A j)) (RN A) (fun x => pk A j ↑x) (sa (ps A k)) (RN A) (fun x => pk A k ↑x) (ev t) x
  have E : Ex (la0 A t i j k) (RN A) x = Ex (sa (ps A i)) (RN A) x*exp (-(sa (ps A j)*sa (ps A k)*ds (RN A) (RN A)+sa (ps A j)*ev t*ds (RN A) x+sa (ps A k)*ev t*ds (RN A) x)/(sa (ps A j)+sa (ps A k)+ev t)) := by
    simp only [Ex, ← exp_add, la0, ds_self, ds_comm x]; congr 1; /-> ⊢ -(sa (ps A i) + (sa (ps A j) + sa (ps A k)) * ev t / (sa (ps A j) + sa (ps A k) + ev t)) * ds (RN A) x = -sa (ps A i) * ds (RN A) x + -(sa (ps A j) * sa (ps A k) * 0 + sa (ps A j) * ev t * ds (RN A) x + sa (ps A k) * ev t * ds (RN A) x) / (sa (ps A j) + sa (ps A k) + ev t) -/ ring
  simp only [Cv, lc, sum_range_succ, sum_range_zero, G_eq, E, I3, lc0, lk1, p32_eq, PI, pr3, Fin.prod_univ_three, if_true, one_ne_zero, if_false, Fin.val_zero, Fin.val_one, Fin.val_two, sub_self]
  generalize exp _ = E; generalize sa (ps A j)+sa (ps A k)+ev t = p; generalize x 0-RN A 0 = u; generalize x 1-RN A 1 = v; generalize x 2-RN A 2 = w
  --> E p u v w : ℝ  ⊢ (long)
  rcases c (f hj).2 with ⟨a,b,d⟩|⟨a,b,d⟩|⟨a,b,d⟩|⟨a,b,d⟩ <;> rcases c (f hk).2 with ⟨g,h,l⟩|⟨g,h,l⟩|⟨g,h,l⟩|⟨g,h,l⟩ <;> simp only [a, b, d, g, h, l, OS, mo] <;> push_cast <;> ring
def Wt (L t : ℕ) (x : Space) := ∑ i ∈ range (pn (oa L)), ∑ j ∈ range (pn (oa L)), ∑ k ∈ range (pn (oa L)), Om L t i j k*Cv (oa L) t i j k x
lemma Wt_l (L t) : L2 vol (Wt L t) := .sum fun _ _ => .sum fun _ _ => .sum fun _ _ => (Cv_l ..).cm _
def Wf (L t : ℕ) := lc (range (bl (oa L))) (fit L t) fun n => Dg (bo (oa L)+n)
lemma Wf_l (L t) : L2 vol (Wf L t) := .lc fun _ => Dg_l _
def Rs (L t : ℕ) (x : Space) := Wt L t x - Wf L t x
lemma Rs_l (L t) : L2 vol (Rs L t) := (Wt_l L t).sub (Wf_l L t)
lemma conc {a b} (p : 0 < a) (q : 0 < b) (A) (k l : ℕ → ℕ) : ip vol (G a A fun x => k x) (G b A fun x => l x) = m3t (k 0+l 0) (k 1+l 1) (k 2+l 2)/√(a+b)^(k 0+l 0+(k 1+l 1)+(k 2+l 2)+3) := by
  have m (n) (y : ℝ) : mo n 0 (1/y^2/2) = mo n 0 0.5/y^n := by
    induction n using Nat.twoStepInduction with
    --> ⊢ mo 0 0 (1 / y ^ 2 / 2) = mo 0 0 0.5 / y ^ 0
    | zero => simp [mo]
    --> ⊢ mo 1 0 (1 / y ^ 2 / 2) = mo 1 0 0.5 / y ^ 1
    | one => simp [mo]
    --> p : 0 < a✝;  q : 0 < b✝;  a : mo n 0 (1 / y ^ 2 / 2) = mo n 0 0.5 / y ^ n
    --> b : mo (n + 1) 0 (1 / y ^ 2 / 2) = mo (n + 1) 0 0.5 / y ^ (n + 1)
    --> ⊢ mo (n + 2) 0 (1 / y ^ 2 / 2) = mo (n + 2) 0 0.5 / y ^ (n + 2)
    | more n a b => simp only [mo, a]; /-> ⊢ 0 * mo (n + 1) 0 (1 / y ^ 2 / 2) + (↑n + 1) * (1 / y ^ 2 / 2) * (mo n 0 0.5 / y ^ n) = (0 * mo (n + 1) 0 0.5 + (↑n + 1) * 0.5 * mo n 0 0.5) / y ^ (n + 2) -/ ring
  have o (k l s) : OS k l 0 0 s = mo (k+l) 0 s := by induction l generalizing k with
    --> l : ℕ → ℕ  ⊢ OS k 0 0 0 s = mo (k + 0) 0 s
    | zero => rfl
    --> h : ∀ (k : ℕ), OS k l 0 0 s = mo (k + l) 0 s  ⊢ OS k (l + 1) 0 0 s = mo (k + (l + 1)) 0 s
    | succ l h => simp [OS, h, add_assoc, add_comm 1]
  have m := fun n => m n √(a+b); rw [sq_sqrt (by positivity)] at m
  --> m : ∀ (n : ℕ), mo n 0 (1 / (a + b) / 2) = mo n 0 0.5 / √(a + b) ^ n
  simp only [ip_G p q, I3, ds_self, sub_self, mul_zero, zero_mul, add_zero, neg_zero, zero_div, exp_zero, o, m, Fin.prod_univ_three, Fin.val_zero, Fin.val_one, Fin.val_two, m3t, mom_eq, p32_eq, PI, sqrt_div pi_pos.le]; /-> ⊢ (√π / √(a + b)) ^ 3 * 1 * (mo (k 0 + l 0) 0 0.5 / √(a + b) ^ (k 0 + l 0) * (mo (k 1 + l 1) 0 0.5 / √(a + b) ^ (k 1 + l 1)) * (mo (k 2 + l 2) 0 0.5 / √(a + b) ^ (k 2 + l 2))) = √π ^ 3 * mo (k 0 + l 0) 0 0.5 * mo (k 1 + l 1) 0 0.5 * mo (k 2 + l 2) 0 0.5 / … -/ ring
lemma Rs_n (F : Facts) (L t) : ip vol (Rs L t) (Rs L t) = leak t L := by
  unfold leak; extract_lets A n N a k c z o
  --> A n N : ℕ;  a : ℕ → ℝ;  k : ℕ → ℕ → ℕ;  c : ℕ → ℝ;  z : ℕ → ℕ;  o : ℕ → ℕ → ℝ
  --> ⊢ ip vol (Rs L t) (Rs L t) = ∑ s ∈ range (N + bl A), if z s = 0 then 0 else c s * (c s * o s s + 2 * ∑ u ∈ range s, if z u = 0 then 0 else c u * o s u)
  have p (s) : 0 < a s := by simp only [a]; split_ifs; /-> h✝ : s < N  ⊢ 0 < la0 A t (s / 2 / n / n) (s / 2 / n % n) (s / 2 % n) -/ exacts [la_p .., sa_p _]
  let g (s) := G (a s) (RN A) fun x => k s x
  have e : Rs L t = lc (range (N+bl A)) c g := by
    ext x; rw [lc, sum_range_add, Rs, sub_eq_add_neg]; congr 1
    --> x : Space  ⊢ Wt L t x = ∑ x_1 ∈ range N, c x_1 * g x_1 x
    · simp only [Wt, Cv, lc, mul_sum]; rw [← sum_dm n n, ← sum_dm (n*n) n, ← sum_dm (n*n*n) 2]; sc s h
      --> s : ℕ;  h : s ∈ range N
      --> ⊢ Om L t (s / 2 / n / n) (s / 2 / n % n) (s / 2 % n) * (lc0 (oa L) t (s / 2 / n % n) (s / 2 % n) (s % 2) * G (la0 (oa L) t (s / 2 / n / n) (s / 2 / n % n) (s / 2 % n)) (RN (oa L)) (fun x => lk1 (oa L) (s / 2 / n / n) (s / 2 / n % n) (s / 2 % n) (s % 2) ↑x) x) = c s * g s x
      have h : s < N := mem_range.1 h
      simp only [c, g, a, k, h, if_true, mul_assoc, A]
    --> x : Space  ⊢ -Wf L t x = ∑ x_1 ∈ range (bl A), c (N + x_1) * g (N + x_1) x
    · rw [Wf, lc, ← sum_neg_distrib]; sc s h
      --> s : ℕ;  h : s ∈ range (bl A)  ⊢ -(fit L t s * Dg (bo (oa L) + s) x) = c (N + s) * g (N + s) x
      have q := (F.f13 _ (oa7 L)).2.2.2 s (mem_range.1 h)
      --> q : si (gs (bo (oa L) + s)) = oa L
      simp [c, g, a, k, A, Dg, Gs, SX_eq (q.trans_lt ((oa7 L).trans (by omega))), q]
  have Z (s y) : (if z s = 0 then 0 else c s*y) = c s*y := by by_cases h : c s = 0 <;> simp only [z, h, if_true, if_false, one_ne_zero, zero_mul]
  have O (s u) : ip vol (g s) (g u) = o s u := conc (p s) (p u) _ _ _
  rw [e, Qg (f := g) fun s => G_l2 (p s) _ _, QF, sum_tri _ _ fun i j => by rw [ip_comm]; ring]; sc; simp only [Z, O]; simp only [mul_add, mul_sum]; congr 1
  --> x✝ : x✝¹ ∈ range (N + bl A)  ⊢ c x✝¹ * o x✝¹ x✝¹ * c x✝¹ = c x✝¹ * (c x✝¹ * o x✝¹ x✝¹)
  · ring
  --> x✝ : x✝¹ ∈ range (N + bl A)
  --> ⊢ ∑ i ∈ range x✝¹, 2 * (c x✝¹ * o x✝¹ i * c i) = ∑ i ∈ range x✝¹, c x✝¹ * (2 * (c i * o x✝¹ i))
  · sc _i _h; /-> _i : ℕ;  _h : _i ∈ range x✝¹  ⊢ 2 * (c x✝¹ * o x✝¹ _i * c _i) = c x✝¹ * (2 * (c _i * o x✝¹ _i)) -/ ring
def Xf (c m L : ℕ) := lc (range (pn (ma c m))) (Xm c m L) (Pp (ma c m))
lemma Xf_l (c m L) : L2 vol (Xf c m L) := .lc (Pp_l _)
lemma Wt_e (F : Facts) (L x) : ∑ t ∈ range (NT+1), Wt L t x = ∑ c ∈ range 2, (1+c : ℝ)*∑ m ∈ range (nm c), ct vol (FF c m) (Xf c m L) x := by
  have e (c m) : ct vol (FF c m) (Xf c m L) x = ∑ t ∈ range (NT+1), ∑ i ∈ range (pn (oa L)), ∑ j ∈ range (pn (oa L)), ∑ k ∈ range (pn (oa L)), (if oa L = ma c m then X0 c m L k*CF c m t i j else 0)*Cv (oa L) t i j k x := by
    refine ((HI.sum (range (NT+1)) fun t _ => HI.sum _ fun i a => HI.sum _ fun j b => HI.sum _ fun k d => (Cv_e F t (oa7 L) a b d x).cm _).cg (fun y => ?_) rfl).2
    --> y : Space
    --> ⊢ (fun y => FF c m (x, y)) y * Xf c m L y = ∑ i ∈ range (NT + 1), ∑ i_1 ∈ range (pn (oa L)), ∑ i_2 ∈ range (pn (oa L)), ∑ i_3 ∈ range (pn (oa L)), (if oa L = ma c m then X0 c m L i_3 * CF c m i i_1 i_2 else 0) * (Pp (oa L) i_1 x * (Pp (oa L) i_2 y * Pp (oa L) i_3 y * Ex (ev i) x y))
    by_cases h : oa L = ma c m; swap; /-> h : ¬oa L = ma c m -/ simp [Xf, lc, Xm, h]
    --> h : oa L = ma c m
    simp only [FF, Ft, P2, lc, sum_product, mul_sum, sum_mul, h]; sc; sc; sc; simp only [Xf, lc, Xm, h, if_true, mul_sum, Gm, tp]; sc; /-> x✝⁶ : x✝⁷ ∈ range (NT + 1);  x✝⁴ : x✝⁵ ∈ range (pn (ma c m));  x✝² : x✝³ ∈ range (pn (ma c m));  x✝ : x✝¹ ∈ range (pn (ma c m))  ⊢ Ex (ev x✝⁷) x y * (CF c m x✝⁷ x✝⁵ x✝³ * (Pp (ma c m) x✝⁵ x * Pp (ma c m) x✝³ y)) * (X0 c m L x✝¹ * Pp (ma c m) x✝¹ y) = X0 c m L x✝¹ * CF c m x✝⁷ x✝⁵ x✝³ * (Pp (ma c m) x✝⁵ x * (Pp (ma c m) x✝³ y * Pp (ma c m) x✝¹ y * Ex (ev x✝⁷) x y)) -/ ring
  simp only [e, Wt, Om, mul_sum, sum_mul]
  simp only [sum_comm (t := range 2)]; sc c _h; simp only [sum_comm (t := range (nm c))]; push_cast; /-> c : ℕ;  _h : c ∈ range 2  ⊢ (long) -/ simp only [mul_assoc]
lemma lk_p (L t) : 0 < lk L t := sqrt_pos.2 (lt_max_of_lt_right (by norm_num))
lemma pairL (F : Facts) {f} (l : L2 vol f) : ∑ L ∈ range NO, ip vol (Ob L) f*(2*∑ t ∈ range (NT+1), ip vol (Wf L t) f) - QF NO (fun L => ip vol (Ob L) f) XX ≤
    ∑ c ∈ range 2, (1+c : ℝ)*∑ m ∈ range (nm c), ip vol (cT (FF c m) f) (cT (FF c m) f) + ∑ L ∈ range NO, ∑ t ∈ range (NT+1), ((lk L t)⁻¹*ip vol (Rs L t) f^2 + lk L t*ip vol (Ob L) f^2) := by
  obtain ⟨a, ha⟩ : ∃ a : ℕ → ℝ, ∀ k, ip vol (Ob k) f = a k := ⟨_, fun _ => rfl⟩
  simp only [ha]
  --> ⊢ ∑ x ∈ range NO, a x * (2 * ∑ t ∈ range (NT + 1), ip vol (Wf x t) f) - QF NO (fun L => a L) XX ≤ … + ∑ x ∈ range NO, ∑ x_1 ∈ range (NT + 1), ((lk x x_1)⁻¹ * ip vol (Rs x x_1) f ^ 2 + lk x x_1 * a x ^ 2)
  have A := sum_le_sum (s := range 2) fun c _ => mul_le_mul_of_nonneg_left (sum_le_sum (s := range (nm c)) fun m _ => ip_am (cT_l2 (FF_l c m) l) (L2.lc (s := range NO) (c := a) (Xf_l c m))) (show (0:ℝ) ≤ 1+c by positivity)
  --> A : ∑ i ∈ range 2, (1 + ↑i) * ∑ i_1 ∈ range (nm i), 2 * ip vol (lc (range NO) a (Xf i i_1)) (cT (FF i i_1) f) ≤ ∑ i ∈ range 2, (1 + ↑i) * ∑ i_1 ∈ range (nm i), (ip vol (cT (FF i i_1) f) (cT (FF i i_1) f) + ip vol (lc (range NO) a (Xf i i_1)) (lc (range NO) a (Xf i i_1)))
  have X : QF NO a XX = ∑ c ∈ range 2, (1+c : ℝ)*∑ m ∈ range (nm c), ip vol (lc (range NO) a (Xf c m)) (lc (range NO) a (Xf c m)) := by
    unfold XX; rw [QF_sum]; sc c _h; rw [QF_cm, QF_sum]; push_cast; congr 1; sc m _h; rw [Qg (Xf_l c m)]; simp only [Xf, ip_ll (Pp_l _) (Pp_l _)]; /-> c : ℕ;  _h✝ : c ∈ range 2;  m : ℕ;  _h : m ∈ range (nm c)  ⊢ (QF NO a fun a b => ∑ k ∈ range (pn (ma c m)), Xm c m a k * ∑ l ∈ range (pn (ma c m)), Xm c m b l * ov (po (ma c m) + k) (po (ma c m) + l)) = QF NO a fun i j => ∑ i_1 ∈ range (pn (ma c m)), Xm c m i i_1 * ∑ j_1 ∈ range (pn (ma c m)), Xm c m j j_1 * ip vol (Pp (ma c m) i_1) (Pp (ma c m) j_1) -/ simp only [Pp, ov_eq]
  have W (L) : ∑ t ∈ range (NT+1), ip vol (Wt L t) f = ∑ c ∈ range 2, (1+c : ℝ)*∑ m ∈ range (nm c), ip vol (Xf c m L) (cT (FF c m) f) := by
    have k (c m) : L2 vol (ct vol (FF c m) (Xf c m L)) := L2.ct (FF_l c m) (Xf_l c m L)
    rw [← ip_sum (fun t _ => Wt_l L t) l]; simp only [Wt_e F]; rw [ip_sum (fun c _ => (L2.sum fun m _ => k c m).cm _) l]; sc c _h
    --> c : ℕ;  _h : c ∈ range 2
    --> ⊢ ip vol (fun x => (1 + ↑c) * ∑ i ∈ range (nm c), ct vol (FF c i) (Xf c i L) x) f = …
    rw [ip_cm, ip_sum (fun m _ => k c m) l]; congr 1; sc; /-> x✝ : x✝¹ ∈ range (nm c)  ⊢ ip vol (ct vol (FF c x✝¹) (Xf c x✝¹ L)) f = ip vol (Xf c x✝¹ L) (cT (FF c x✝¹) f) -/ rw [← cT_ip (FF_l _ _) l (Xf_l _ _ _), ip_comm]
  have Y : ∑ L ∈ range NO, ∑ t ∈ range (NT+1), 2*a L*ip vol (Wt L t) f = ∑ c ∈ range 2, (1+c : ℝ)*∑ m ∈ range (nm c), 2*ip vol (lc (range NO) a (Xf c m)) (cT (FF c m) f) := by
    simp only [← mul_sum, W]; rw [swp]; sc; congr 1; simp only [ip_lc (Xf_l _ _) (cT_l2 (FF_l _ _) l), mul_sum, mul_assoc]; /-> x✝¹ : ℕ;  x✝ : x✝¹ ∈ range 2  ⊢ ∑ x ∈ range NO, ∑ x_1 ∈ range (nm x✝¹), 2 * (a x * ip vol (Xf x✝¹ x_1 x) (cT (FF x✝¹ x_1) f)) = ∑ x ∈ range (nm x✝¹), ∑ i ∈ range NO, 2 * (a i * ip vol (Xf x✝¹ x i) (cT (FF x✝¹ x) f)) -/ exact sum_comm
  have B : ∑ L ∈ range NO, a L*(2*∑ t ∈ range (NT+1), ip vol (Wf L t) f) ≤ ∑ L ∈ range NO, ∑ t ∈ range (NT+1), (2*a L*ip vol (Wt L t) f + ((lk L t)⁻¹*ip vol (Rs L t) f^2 + lk L t*a L^2)) := by
    simp only [mul_sum]; refine sum_le_sum fun L _ => sum_le_sum fun t _ => ?_
    --> L : ℕ;  x✝¹ : L ∈ range NO;  t : ℕ;  x✝ : t ∈ range (NT + 1)
    --> ⊢ a L * (2 * ip vol (Wf L t) f) ≤ 2 * a L * ip vol (Wt L t) f + …
    unfold Rs; rw [ip_sub (Wt_l L t) (Wf_l L t) l]; have := lk_p L t
    --> this : 0 < lk L t
    --> ⊢ a L * (2 * ip vol (Wf L t) f) ≤ 2 * a L * ip vol (Wt L t) f + ((lk L t)⁻¹ * (ip vol (Wt L t) f - ip vol (Wf L t) f) ^ 2 + lk L t * a L ^ 2)
    field_simp; /-> ⊢ a L * 2 * ip vol (Wf L t) f * lk L t ≤ a L * 2 * ip vol (Wt L t) f * lk L t + (… + a L ^ 2 * lk L t ^ 2) -/ linarith [sq_nonneg (ip vol (Wt L t) f-ip vol (Wf L t) f+lk L t*a L)]
  simp only [sum_add_distrib, mul_add] at A B ⊢; linarith
end Numerics
end
end
section
open MeasureTheory Real Finset Function
noncomputable section
namespace Numerics
lemma ha_p (i) : 0 < ha i := lt_max_of_lt_right (by norm_num)
def hg (i : ℕ) := Ex (ha i) (pt (hx i))
lemma hg_n (i) : Nice (hg i) := by rw [hg, ← G0]; /-> ⊢ Nice (G (ha i) (pt (hx i)) 0) -/ exact G_n (ha_p i) _ _
lemma hg_l (i) : L2 vol (hg i) := (hg_n i).l
lemma hs_p (i j) : 0 < hs i j := one_div_pos.2 (add_pos (ha_p i) (ha_p j))
lemma hg_m (i j x) : hg i x*hg j x = hS i j*_root_.NG (hs i j) (pt (hP i j)) x := by
  have p := add_pos (ha_p i) (ha_p j)
  --> p : 0 < ha i + ha j
  rw [hg, hg, Ex_mul p, Ex_NG p, hS, p32_eq, ds_pt, ← mul_assoc]; /-> ⊢ rexp (-(ha i * ha j / (ha i + ha j)) * d2 (hx i 0 - hx j 0) (hx i 1 - hx j 1) (hx i 2 - hx j 2)) * √(π / (ha i + ha j)) ^ 3 * _root_.NG (1 / (ha i + ha j)) (mid (ha i) (pt (hx i)) (ha j) (pt (hx j))) x = rexp (-(ha i * ha j / (ha i + ha j)) * hd i j) * √(PI / (ha i + ha j)) ^ 3 * _root_.NG (hs i j) (pt (hP i j)) x -/ rfl
lemma hS_e (i j) : ip vol (hg i) (hg j) = hS i j := (((NG_1 (hs_p i j) _).cm _).cg (hg_m i j) (mul_one _).symm).2
lemma hT_e (i j) : kin (hg i) (hg j) = hT i j := by
  have p := ha_p i; have q := ha_p j
  --> p : 0 < ha i;  q : 0 < ha j
  simp only [hT, ← hS_e, hg, ← G0]
  --> ⊢ kin (G (ha i) (pt (hx i)) 0) (G (ha j) (pt (hx j)) 0) = ip vol (G (ha i) (pt (hx i)) 0) (G (ha j) (pt (hx j)) 0) * (ha i * ha j / (ha i + ha j)) * (6 - 4 * (ha i * ha j / (ha i + ha j)) * hd i j)
  simp only [kin_G p _ _ (G_n q _ _), LG]; rw [ip_lc (fun _ => G_l2 p _ _) (G_l2 q _ _)]; simp only [ip_G p q, I3]
  generalize √_^3*exp _ = E
  --> E : ℝ  ⊢ (long)
  simp [sum_product, sum_range_succ, Fin.sum_univ_three, Fin.prod_univ_three, lco, OS, mo, hd, d2]; fs
def u0 (a : ℕ) := lc (range NG) (hC a) hg
lemma u0_l (a) : L2 vol (u0 a) := .lc hg_l
def u1 (k a : ℕ) := lc (range 33) (GS k a) u0
lemma u1_l (k a) : L2 vol (u1 k a) := .lc u0_l
lemma u1_i (k a b) : ip vol (u1 k a) (u1 k b) = ∑ i ∈ range 33, GS k a i*∑ j ∈ range 33, GS k b j*hO i j := by
  simp only [u1, ip_ll u0_l u0_l]; /-> ⊢ ∑ i ∈ range 33, GS k a i * ∑ j ∈ range 33, GS k b j * ip vol (u0 i) (u0 j) = … -/ simp only [u0, ip_ll hg_l hg_l, hS_e, hO, hSC]
lemma u1_s (k a) : u1 (k+1) a = fun x => u1 k a x - (if k+1 ≤ a then ip vol (u1 k a) (u1 k k)/ip vol (u1 k k) (u1 k k) else 0)*u1 k k x := by
  ext x; simp only [u1_i]; simp only [u1, lc]; rw [mul_sum, ← sum_sub_distrib]; sc; rw [GS]; simp only [Nat.add_one_ne_zero, if_false, Nat.add_sub_cancel]; ring
lemma u1_o (F : Facts) (k) (h : k ≤ 33) : ∀ a b, b < a → b < k → ip vol (u1 k a) (u1 k b) = 0 := by
  induction k with
  --> h : 0 ≤ 33  ⊢ ∀ (a b : ℕ), b < a → b < 0 → ip vol (u1 0 a) (u1 0 b) = 0
  | zero => simp
  | succ k ih =>
    --> ih : k ≤ 33 → ∀ (a b : ℕ), b < a → b < k → ip vol (u1 k a) (u1 k b) = 0;  h : k + 1 ≤ 33
    --> ⊢ ∀ (a b : ℕ), b < a → b < k + 1 → ip vol (u1 (k + 1) a) (u1 (k + 1) b) = 0
    intro a b p q; have ih := ih (by omega)
    --> a b : ℕ;  p : b < a;  q : b < k + 1;  ih : ∀ (a b : ℕ), b < a → b < k → ip vol (u1 k a) (u1 k b) = 0
    rw [u1_s k b, if_neg (by omega), u1_s]; simp only [zero_mul, sub_zero]; rw [ip_sub (u1_l _ _) ((u1_l _ _).cm _) (u1_l k b), ip_cm]
    --> ⊢ ip vol (u1 k a) (u1 k b) - (if k + 1 ≤ a then ip vol (u1 k a) (u1 k k) / ip vol (u1 k k) (u1 k k) else 0) * ip vol (u1 k k) (u1 k b) = 0
    by_cases e : b = k
    --> e : b = k
    · have : 0 < ip vol (u1 k k) (u1 k k) := by rw [u1_i]; /-> ⊢ 0 < ∑ i ∈ range 33, GS k k i * ∑ j ∈ range 33, GS k k j * hO i j -/ exact F.f18 k (by omega) k h
      rw [e, if_pos (by omega)]; /-> ⊢ ip vol (u1 k a) (u1 k k) - ip vol (u1 k a) (u1 k k) / ip vol (u1 k k) (u1 k k) * ip vol (u1 k k) (u1 k k) = 0 -/ fs
    --> e : ¬b = k
    · rw [ih a b p (by omega), ih k b (by omega) (by omega)]; /-> ⊢ 0 - (if k + 1 ≤ a then ip vol (u1 k a) (u1 k k) / ip vol (u1 k k) (u1 k k) else 0) * 0 = 0 -/ simp
def u2 (a : ℕ) := lc (range NG) (hU a) hg
lemma u2_o (F : Facts) : ∀ a < 33, ∀ b < 33, ip vol (u2 a) (u2 b) = if a = b then 1 else 0 := fun a p b q => by
  --> ⊢ ip vol (u2 a) (u2 b) = if a = b then 1 else 0
  have e (a) : u2 a = fun x => 1/√(GN 33 a)*u1 33 a x := by ext; simp only [u2, u1, u0, lc, hU, mul_sum, sum_mul, mul_assoc]; /-> x✝ : Space  ⊢ ∑ x ∈ range NG, ∑ x_1 ∈ range 33, 1 / √(GN 33 a) * (GS 33 a x_1 * (hC x_1 x * hg x x✝)) = ∑ x ∈ range 33, ∑ i ∈ range NG, 1 / √(GN 33 a) * (GS 33 a x * (hC x i * hg i x✝)) -/ exact sum_comm
  rw [e, e, ip_cm, ip_cm']
  --> ⊢ 1 / √(GN 33 a) * (1 / √(GN 33 b) * ip vol (u1 33 a) (u1 33 b)) = if a = b then 1 else 0
  rcases lt_trichotomy a b with h|h|h
  --> h : a < b
  · rw [ip_comm, u1_o F 33 le_rfl b a h p]; /-> ⊢ 1 / √(GN 33 a) * (1 / √(GN 33 b) * 0) = if a = b then 1 else 0 -/ simp [h.ne]
  --> h : a = b
  · have := F.f18 33 (by omega) b q
    --> this : 0 < GN 33 b
    rw [h, if_pos rfl, u1_i, ← GN]; field_simp; /-> ⊢ GN 33 b = √(GN 33 b) ^ 2 -/ rw [sq_sqrt this.le]
  --> h : b < a
  · rw [u1_o F 33 le_rfl a b h q]; simp [h.ne']
def e4 (i j k l : ℕ) := ∫ p : Space × Space, ‖p.1-p.2‖⁻¹*((hg i p.1*hg j p.1)*(hg k p.2*hg l p.2))
lemma e4_h (i j k l) : HI vol (fun p : Space × Space => ‖p.1-p.2‖⁻¹*((hg i p.1*hg j p.1)*(hg k p.2*hg l p.2))) (hS i j*hS k l*cou (hs i j+hs k l) (ds (pt (hP i j)) (pt (hP k l)))) :=
  ((cou2 (hs_p i j) (hs_p k l) _ _).cm _).cg (fun p => by simp only [hg_m, tp]; ring) rfl
lemma e4_a (i j k l) : e4 i j k l = e4 j i k l := by simp only [e4, mul_comm (hg i _) (hg j _)]
lemma e4_b (i j k l) : e4 i j k l = e4 k l i j := by rw [e4, e4, (e4_h ..).2, (e4_h ..).2, add_comm, ds_comm]; /-> ⊢ hS i j * hS k l * cou (hs k l + hs i j) (ds (pt (hP k l)) (pt (hP i j))) = hS k l * hS i j * cou (hs k l + hs i j) (ds (pt (hP k l)) (pt (hP i j))) -/ ring
lemma e4_c (i j k l) : e4 i j k l = e4 i j l k := by rw [e4_b, e4_a, e4_b]
lemma hD_s (i j) : hD i j = hD j i := by unfold hD; sc; /-> x✝ : x✝¹ ∈ range 33  ⊢ hU x✝¹ i * hU x✝¹ j = hU x✝¹ j * hU x✝¹ i -/ ring
def t4 (i j k l : ℕ) := (4*hD i j*hD k l-hD i l*hD j k-hD i k*hD j l)*e4 i j k l
lemma t4_le (i j k l) : t4 i j k l ≤ term i j k l := by
  have p := hs_p i j; have q := hs_p k l
  --> p : 0 < hs i j;  q : 0 < hs k l
  rw [t4, e4, (e4_h ..).2, ← mul_assoc, ← mul_assoc]; unfold term; extract_lets g
  --> g : ℝ
  --> ⊢ (4 * hD i j * hD k l - hD i l * hD j k - hD i k * hD j l) * hS i j * hS k l * cou (hs i j + hs k l) (ds (pt (hP i j)) (pt (hP k l))) ≤ if |g| < 6e-10 then max g 0 * hB i j else g * coul (hs i j + hs k l) (d2 (hP i j 0 - hP k l 0) (hP i j 1 - hP k l 1) (hP i j 2 - hP k l 2))
  split_ifs; swap; /-> h✝ : ¬|g| < 6e-10  ⊢ (4 * hD i j * hD k l - hD i l * hD j k - hD i k * hD j l) * hS i j * hS k l * cou (hs i j + hs k l) (ds (pt (hP i j)) (pt (hP k l))) ≤ g * coul (hs i j + hs k l) (d2 (hP i j 0 - hP k l 0) (hP i j 1 - hP k l 1) (hP i j 2 - hP k l 2)) -/ rw [coul_eq (add_pos p q), ds_pt]
  --> h✝ : |g| < 6e-10  ⊢ … ≤ max g 0 * hB i j
  have d := ds_nn (pt (hP i j)) (pt (hP k l))
  --> d : 0 ≤ ds (pt (hP i j)) (pt (hP k l))
  have b0 (x) : 0 ≤ boys 0 x := intervalIntegral.integral_nonneg zero_le_one fun _ _ => by simp; /-> x : ℝ;  x✝ : x✝¹ ∈ Set.Icc 0 1  ⊢ 0 ≤ rexp (-(x * x✝¹ ^ 2)) -/ positivity
  have b1 (x) (h : 0 ≤ x) : boys 0 x ≤ 1 := (intervalIntegral.integral_mono_on (g := fun _ => 1) zero_le_one (Continuous.intervalIntegrable (by fun_prop) _ _) (by simp) fun t _ => by simp; positivity).trans (by simp)
  rw [cou_b (add_pos p q)]
  --> ⊢ … * (2 / √(π * (hs i j + hs k l)) * boys 0 (ds (pt (hP i j)) (pt (hP k l)) / (hs i j + hs k l))) ≤ max g 0 * hB i j
  refine mul_le_mul (le_max_left _ _) ((mul_le_of_le_one_right (by positivity) (b1 _ (by positivity))).trans ?_) (mul_nonneg (by positivity) (b0 _)) (le_max_right _ _)
  --> ⊢ 2 / √(π * (hs i j + hs k l)) ≤ hB i j
  unfold hB PI; gcongr; /-> ⊢ hs i j ≤ hs i j + hs k l -/ linarith
lemma sum_tw (n) (f : ℕ → ℕ → ℝ) (h : ∀ i j, f i j = f j i) : ∑ i ∈ range n, ∑ j ∈ range n, f i j = ∑ i ∈ range n, ∑ j ∈ range (i+1), tw i j*f i j := by
  rw [sum_tri n f h]; sc; rw [sum_range_succ, add_comm, mul_sum]; congr 1
  · sc j q; simp [tw, (mem_range.1 q).ne']
  · simp [tw]
lemma t4_s : ∑ i ∈ range NG, ∑ j ∈ range NG, ∑ k ∈ range NG, ∑ l ∈ range NG, t4 i j k l ≤ ∑ i ∈ range NG, ∑ j ∈ range (i+1), tw i j*E2 i j := by
  rw [sum_tw NG _ fun i j => by sc; sc; rw [t4, t4, e4_a, hD_s i j]; /-> i j x✝³ : ℕ;  x✝² : x✝³ ∈ range NG;  x✝¹ : ℕ;  x✝ : x✝¹ ∈ range NG  ⊢ (4 * hD j i * hD x✝³ x✝¹ - hD i x✝¹ * hD j x✝³ - hD i x✝³ * hD j x✝¹) * e4 j i x✝³ x✝¹ = (4 * hD j i * hD x✝³ x✝¹ - hD j x✝¹ * hD i x✝³ - hD j x✝³ * hD i x✝¹) * e4 j i x✝³ x✝¹ -/ ring]
  --> ⊢ ∑ i ∈ range NG, ∑ j ∈ range (i + 1), ↑(tw i j) * … ≤ …
  have e (i j) := sum_tw NG (t4 i j) fun k l => by rw [t4, t4, e4_c, hD_s k l]; /-> i j k l : ℕ  ⊢ (4 * hD i j * hD l k - hD i l * hD j k - hD i k * hD j l) * e4 i j l k = (4 * hD i j * hD l k - hD i k * hD j l - hD i l * hD j k) * e4 i j l k -/ ring
  --> e : ∀ (i j : ℕ), ∑ i_1 ∈ range NG, ∑ j_1 ∈ range NG, t4 i j i_1 j_1 = ∑ i_1 ∈ range NG, ∑ j_1 ∈ range (i_1 + 1), ↑(tw i_1 j_1) * t4 i j i_1 j_1
  let P (i k) := ∑ j ∈ range (i+1), tw i j*∑ l ∈ range (k+1), tw k l*t4 i j k l
  refine le_of_eq_of_le (b := ∑ i ∈ range NG, ∑ k ∈ range NG, P i k) (by sc; simp only [e, P, mul_sum]; exact sum_comm) ?_
  --> ⊢ ∑ i ∈ range NG, ∑ k ∈ range NG, P i k ≤ ∑ i ∈ range NG, ∑ j ∈ range (i + 1), ↑(tw i j) * E2 i j
  rw [sum_tw NG P fun i k => by simp only [P, mul_sum]; rw [sum_comm]; sc l _h; sc j _h; rw [t4, t4, e4_b, hD_s i l, hD_s j k, hD_s i k, hD_s j l]; /-> i k l : ℕ;  _h✝ : l ∈ range (k + 1);  j : ℕ;  _h : j ∈ range (i + 1)  ⊢ ↑(tw i j) * (↑(tw k l) * ((4 * hD i j * hD k l - hD l i * hD k j - hD k i * hD l j) * e4 k l i j)) = ↑(tw k l) * (↑(tw i j) * ((4 * hD k l * hD i j - hD k j * hD l i - hD k i * hD l j) * e4 k l i j)) -/ ring]
  --> ⊢ ∑ i ∈ range NG, ∑ j ∈ range (i + 1), ↑(tw i j) * P i j ≤ …
  refine sum_le_sum fun i _ => ?_; simp only [P]; rw [swp]; refine sum_le_sum fun j q => ?_
  --> i : ℕ;  x✝ : i ∈ range NG;  j : ℕ;  q : j ∈ range (i + 1)
  --> ⊢ ↑(tw i j) * ∑ i_1 ∈ range (i + 1), ↑(tw i i_1) * ∑ l ∈ range (i_1 + 1), ↑(tw i_1 l) * t4 i j i_1 l ≤ ↑(tw i j) * E2 i j
  rw [E2, if_pos (mem_range_succ_iff.1 q)]; gcongr with k _ l _
  --> k : ℕ;  a✝¹ : k ∈ range (i + 1);  l : ℕ;  a✝ : l ∈ range (k + 1)
  --> ⊢ ↑(tw k l) * t4 i j k l ≤ if k = l then term i j k l else 2 * term i j k l
  unfold tw; /-> ⊢ ↑(if k = l then 1 else 2) * t4 i j k l ≤ if k = l then term i j k l else 2 * term i j k l -/ split_ifs <;> push_cast <;> linarith [t4_le i j k l]
lemma upp (F : Facts) {U} (h : Eup < U) : ∃ φ, (molecule 66 33 nuclei).IsState φ ∧ (molecule 66 33 nuclei).energy φ < U := by
  have V (i j) : HI vol (fun x => Vn nZ RN x*(hg i x*hg j x)) (hV i j) :=
    (HI.sum (range 15) fun A _ => ((cou1 (hs_p i j) (pt (hP i j)) (RN A)).cm (hS i j)).cm (nZ A)).cg (fun x => by rw [hg_m, Vn, sum_mul]; sc; ring) (by simp only [hV, coul_eq (hs_p i j), RN, ds_pt])
  let m (a b c d) := ∑ i ∈ range NG, ∑ j ∈ range NG, ∑ k ∈ range NG, ∑ l ∈ range NG, hU a i*hU b j*hU c k*hU d l*e4 i j k l
  have n (a) : Nice (u2 a) := .lc hg_n
  refine upper mol n (u2_o F) (fun a b => Qw V NG (hU a) (hU b)) (m := m) (fun a b c d =>
    (HI.sum _ fun i _ => HI.sum _ fun j _ => HI.sum _ fun k _ => HI.sum _ fun l _ => (HI.of (e4_h i j k l).1).cm _).cg (fun p => ?_) rfl) (lt_of_le_of_lt ?_ h)
  --> a b c d : ℕ;  p : Space × Space
  --> ⊢ ‖p.1 - p.2‖⁻¹ * (u2 a p.1 * u2 b p.1 * (u2 c p.2 * u2 d p.2)) = ∑ i ∈ range NG, ∑ i_1 ∈ range NG, ∑ i_2 ∈ range NG, ∑ i_3 ∈ range NG, hU a i * hU b i_1 * hU c i_2 * hU d i_3 * (‖p.1 - p.2‖⁻¹ * (hg i p.1 * hg i_1 p.1 * (hg i_2 p.2 * hg i_3 p.2)))
  · rw [u2, u2, lc, lc, sum_mul_sum]; simp only [sum_mul, mul_sum]; sc; sc; rw [u2, u2, lc, lc, sum_mul_sum]; simp only [mul_sum]; sc; sc; /-> x✝⁶ : x✝⁷ ∈ range NG;  x✝⁴ : x✝⁵ ∈ range NG;  x✝² : x✝³ ∈ range NG;  x✝ : x✝¹ ∈ range NG  ⊢ ‖p.1 - p.2‖⁻¹ * (hU a x✝⁷ * hg x✝⁷ p.1 * (hU b x✝⁵ * hg x✝⁵ p.1) * (hU c x✝³ * hg x✝³ p.2 * (hU d x✝¹ * hg x✝¹ p.2))) = hU a x✝⁷ * hU b x✝⁵ * hU c x✝³ * hU d x✝¹ * (‖p.1 - p.2‖⁻¹ * (hg x✝⁷ p.1 * hg x✝⁵ p.1 * (hg x✝³ p.2 * hg x✝¹ p.2))) -/ ring
  --> ⊢ ∑ a ∈ range 33, kin (u2 a) (u2 a) - 2 * ∑ a ∈ range 33, ∑ i ∈ range NG, ∑ j ∈ range NG, hU a i * hV i j * hU a j + ∑ a ∈ range 33, ∑ b ∈ range 33, (2 * m a a b b - m a b b a) + Enuc ≤ Eup
  have O (M : ℕ → ℕ → ℝ) : ∑ a ∈ range 33, ∑ i ∈ range NG, ∑ j ∈ range NG, hU a i*M i j*hU a j = ∑ i ∈ range NG, ∑ j ∈ range NG, hD i j*M i j := by
    simp only [hD, sum_mul]; rw [sum_comm]; sc; rw [sum_comm]; sc; sc; /-> x✝⁵ : ℕ;  x✝⁴ : x✝⁵ ∈ range NG;  x✝³ : ℕ;  x✝² : x✝³ ∈ range NG;  x✝¹ : ℕ;  x✝ : x✝¹ ∈ range 33  ⊢ hU x✝¹ x✝⁵ * M x✝⁵ x✝³ * hU x✝¹ x✝³ = hU x✝¹ x✝⁵ * hU x✝¹ x✝³ * M x✝⁵ x✝³ -/ ring
  have K (a) : kin (u2 a) (u2 a) = QF NG (hU a) hT := by
    rw [QF_e, u2, kin_lc hg_n (.lc hg_n)]; sc i _h; rw [kin_comm, kin_lc hg_n (hg_n _)]; /-> i : ℕ;  _h : i ∈ range NG  ⊢ hU a i * ∑ i_1 ∈ range NG, hU a i_1 * kin (hg i_1) (hg i) = hU a i * ∑ j ∈ range NG, hU a j * hT i j -/ simp only [kin_comm _ (hg i), hT_e]
  have s1 (a b) : ∑ i ∈ range NG, ∑ j ∈ range NG, ∑ k ∈ range NG, ∑ l ∈ range NG, hU a i*hU b j*hU a k*hU b l*e4 i j k l = m a b b a := by
    simp only [m]; sc; sc; rw [sum_comm]; sc; sc; rw [e4_c]; /-> x✝⁶ : x✝⁷ ∈ range NG;  x✝⁴ : x✝⁵ ∈ range NG;  x✝² : x✝³ ∈ range NG;  x✝ : x✝¹ ∈ range NG  ⊢ hU a x✝⁷ * hU b x✝⁵ * hU a x✝¹ * hU b x✝³ * e4 x✝⁷ x✝⁵ x✝³ x✝¹ = hU a x✝⁷ * hU b x✝⁵ * hU b x✝³ * hU a x✝¹ * e4 x✝⁷ x✝⁵ x✝³ x✝¹ -/ ring
  have T : ∑ i ∈ range NG, ∑ j ∈ range NG, ∑ k ∈ range NG, ∑ l ∈ range NG, t4 i j k l = 2*∑ a ∈ range 33, ∑ b ∈ range 33, (2*m a a b b-m a b b a) := by
    have e (i j k l) : t4 i j k l = ∑ p ∈ range 33 ×ˢ range 33, (4*(hU p.1 i*hU p.1 j*hU p.2 k*hU p.2 l*e4 i j k l)-hU p.1 i*hU p.2 j*hU p.2 k*hU p.1 l*e4 i j k l-hU p.1 i*hU p.2 j*hU p.1 k*hU p.2 l*e4 i j k l) := by
      simp only [t4, hD, mul_assoc (4:ℝ), sum_mul_sum, sum_product]; simp only [mul_sum, ← sum_sub_distrib, sum_mul]; sc; sc; /-> x✝² : x✝³ ∈ range 33;  x✝ : x✝¹ ∈ range 33  ⊢ (4 * (hU x✝³ i * hU x✝³ j * (hU x✝¹ k * hU x✝¹ l)) - hU x✝³ i * hU x✝³ l * (hU x✝¹ j * hU x✝¹ k) - hU x✝³ i * hU x✝³ k * (hU x✝¹ j * hU x✝¹ l)) * e4 i j k l = 4 * (hU x✝³ i * hU x✝³ j * hU x✝¹ k * hU x✝¹ l * e4 i j k l) - hU x✝³ i * hU x✝¹ j * hU x✝¹ k * hU x✝³ l * e4 i j k l - hU x✝³ i * hU x✝¹ j * hU x✝³ k * hU x✝¹ l * e4 i j k l -/ ring
    simp only [e, sum_comm (t := range 33 ×ˢ range 33)]; rw [sum_product, mul_sum]; sc; rw [mul_sum]; sc _i _h
    --> x✝¹ : ℕ;  x✝ : x✝¹ ∈ range 33;  _i : ℕ;  _h : _i ∈ range 33  ⊢ (long)
    simp only [sum_sub_distrib, ← mul_sum, s1]; simp only [m]; ring
  simp only [K, QF, O, Eup]; /-> ⊢ ∑ i ∈ range NG, ∑ j ∈ range NG, hD i j * hT i j - 2 * ∑ i ∈ range NG, ∑ j ∈ range NG, hD i j * hV i j + … + Enuc ≤ ∑ i ∈ range NG, ∑ j ∈ range NG, hD i j * hT i j - 2 * ∑ i ∈ range NG, ∑ j ∈ range NG, hD i j * hV i j + (∑ i ∈ range NG, ∑ j ∈ range (i + 1), ↑(tw i j) * E2 i j) / 2 + Enuc -/ linarith [t4_s]
end Numerics
end
end
section
open MeasureTheory Real Finset Function
noncomputable section
namespace Numerics
lemma low (F : Facts) {ψ} (s : (molecule 66 33 nuclei).IsState ψ) : Elow ≤ (molecule 66 33 nuclei).energy ψ := by
  have g : Gd ψ := ⟨⟨s.1, s.2.1⟩, s.2.2.1, by simpa only [ip, sq] using s.2.2.2⟩
  have A := mainUb mol g vv_b Ww_b _ (clas F)
  --> A : Ub ψ (fun f => 2⁻¹ * kin f f + Qv Ww f - Qv (Vn nZ RN) f) ((molecule 66 33 nuclei).energy ψ - Enuc - (-Jaux / 2 - 33 * wf 0 0 - 2145 * rk 15) - ∑ c ∈ range 2, 2⁻¹ * ∑ j, ∑ i ∈ Nb c j, V2 vv ψ j i)
  have B := Ub.sum 2 fun c h => pairUb g h vv_b (nm c) NO (FF_l c) Ob_l (fun m q => by rw [Ob_n]; exact F.f14 m q) (eps_p c) (fun m => by
    --> c : ℕ;  h : c < 2;  m : ℕ  ⊢ Sg (FF c m) (-1) ∨ c = 0 ∧ Sg (FF c m) 1
    have := FF_s c m; unfold sg at this; split_ifs at this with q; exacts [.inr ⟨q.1, this⟩, .inl this]) (baz F h)
  --> B : Ub ψ (fun f => ∑ i ∈ range 2, ((1 + ↑i) * ∑ m ∈ range (nm i), ip vol (cT (FF i m) f) (cT (FF i m) f) - ∑ a ∈ range NO, ∑ b ∈ range NO, eps i a b * ip vol (Ob b) f ^ 2)) (∑ i ∈ range 2, (2⁻¹ * ∑ j, ∑ i ∈ Nb i j, V2 vv ψ j i + (1 + ↑i) * ∑ m ∈ range (nm i), ip vol (FF i m) (FF i m)))
  have C := Ub.sum NO fun L q => Ub.sum (NT+1) fun t _ => (((g.pl (Rs_l L t)).cm (inv_pos.2 (lk_p L t)).le).add ((g.pl (Ob_l L)).cm (lk_p L t).le)).le (s := 4*lk L t) (by
    --> L : ℕ;  q : L < NO;  t : ℕ;  x✝ : t < NT + 1
    --> ⊢ (lk L t)⁻¹ * (2 * ip vol (Rs L t) (Rs L t)) + lk L t * (2 * ip vol (Ob L) (Ob L)) ≤ 4 * lk L t
    have p := lk_p L t
    --> p : 0 < lk L t
    have : leak t L ≤ lk L t^2 := by rw [lk, sq_sqrt (by positivity)]; /-> ⊢ leak t L ≤ max (leak t L) 1e-10 -/ exact le_max_left _ _
    rw [Rs_n F, Ob_n]; grw [this, (F.f14 L q).2]; apply le_of_eq; /-> ⊢ (lk L t)⁻¹ * (2 * lk L t ^ 2) + lk L t * (2 * 1) = 4 * lk L t -/ fs)
  --> C : Ub ψ (fun f => ∑ i ∈ range NO, ∑ i_1 ∈ range (NT + 1), ((lk i i_1)⁻¹ * ip vol (Rs i i_1) f ^ 2 + lk i i_1 * ip vol (Ob i) f ^ 2)) (∑ i ∈ range NO, ∑ i_1 ∈ range (NT + 1), 4 * lk i i_1)
  have D := Ub.sum NK fun k _ => (g.pl (UU_l (NO+NO+NF+k))).le (s := 2*∑ n ∈ range NX, uc (NO+NO+NF+k) n*UG n (NO+NO+NF+k)) (by
    --> k : ℕ;  x✝ : k < NK
    --> ⊢ 2 * ip vol (UU (NO + NO + NF + k)) (UU (NO + NO + NF + k)) ≤ 2 * ∑ n ∈ range NX, uc (NO + NO + NF + k) n * UG n (NO + NO + NF + k)
    simp only [UG_e, ← QF_e]; /-> ⊢ 2 * ip vol (UU (NO + NO + NF + k)) (UU (NO + NO + NF + k)) ≤ 2 * QF NX (uc (NO + NO + NF + k)) GM -/ exact mul_le_mul_of_nonneg_left (GM_b F _) zero_le_two)
  --> D : Ub ψ (fun f => ∑ i ∈ range NK, ip vol (UU (NO + NO + NF + i)) f ^ 2) (∑ i ∈ range NK, 2 * ∑ n ∈ range NX, uc (NO + NO + NF + i) n * UG n (NO + NO + NF + i))
  have := g.fin (mu-∑ A ∈ range 15, rk A) (((A.add B).add C).add D) fun f n s => by
    --> f : Space → ℝ;  n : Nice f;  s : HasCompactSupport f
    --> ⊢ (mu - ∑ A ∈ range 15, rk A) * ip vol f f ≤ 2⁻¹ * kin f f + Qv Ww f - Qv (Vn nZ RN) f + ∑ i ∈ range 2, ((1 + ↑i) * ∑ m ∈ range (nm i), ip vol (cT (FF i m) f) (cT (FF i m) f) - ∑ a ∈ range NO, ∑ b ∈ range NO, eps i a b * ip vol (Ob b) f ^ 2) + ∑ i ∈ range NO, ∑ i_1 ∈ range (NT + 1), ((lk i i_1)⁻¹ * ip vol (Rs i i_1) f ^ 2 + lk i i_1 * ip vol (Ob i) f ^ 2) + ∑ i ∈ range NK, ip vol (UU (NO + NO + NF + i)) f ^ 2
    have c := cert F (st1 F) n
    --> c : 0 ≤ ka * kin f f - Qv Uf f - Qv Df f + ∑ k ∈ range NK, ip vol (UU (NO + NO + NF + k)) f ^ 2 + ∑ L ∈ range NO, ip vol (UU L) f * (2 * ip vol (UU (NO + L)) f - (∑ c ∈ range 2, ∑ a ∈ range NO, eps c a L) * ip vol (UU L) f) - QF NO (fun L => ip vol (UU L) f) XX
    have o {L} (h : L ∈ range NO) : UU L = Ob L := UU_w (F.f13 _ (oa7 L)).1 fun n => by rw [uc, if_pos (mem_range.1 h)]
    have w {L} (h : L ∈ range NO) : ip vol (UU (NO+L)) f = ∑ t ∈ range (NT+1), ip vol (Wf L t) f := by
      have := mem_range.1 h
      --> this : L < NO
      rw [← ip_sum (fun t _ => Wf_l L t) n.l, UU_w (c := fun n => ∑ t ∈ range (NT+1), fit L t n) (F.f13 _ (oa7 L)).2.1 fun n => by rw [uc, if_neg (by omega), if_pos (by omega), Nat.add_sub_cancel_left]]
      --> ⊢ ip vol (lc (range (bl (oa L))) (fun n => ∑ t ∈ range (NT + 1), fit L t n) fun i => Dg (bo (oa L) + i)) f = ip vol (fun x => ∑ i ∈ range (NT + 1), Wf L i x) f
      congr 1; ext; simp only [Wf, lc, sum_mul]; /-> x✝ : Space  ⊢ ∑ x ∈ range (bl (oa L)), ∑ i ∈ range (NT + 1), fit L i x * Dg (bo (oa L) + x) x✝ = ∑ i ∈ range (NT + 1), ∑ x ∈ range (bl (oa L)), fit L i x * Dg (bo (oa L) + x) x✝ -/ exact sum_comm
    have e1 : QF NO (fun L => ip vol (UU L) f) XX = QF NO (fun L => ip vol (Ob L) f) XX := by unfold QF; sc i p; sc j q; /-> i : ℕ;  p : i ∈ range NO;  j : ℕ;  q : j ∈ range NO  ⊢ (fun L => ip vol (UU L) f) i * XX i j * (fun L => ip vol (UU L) f) j = (fun L => ip vol (Ob L) f) i * XX i j * (fun L => ip vol (Ob L) f) j -/ simp only [o p, o q]
    have e2 : ∑ L ∈ range NO, ip vol (UU L) f*(2*ip vol (UU (NO+L)) f - (∑ c ∈ range 2, ∑ a ∈ range NO, eps c a L)*ip vol (UU L) f) = ∑ L ∈ range NO, ip vol (Ob L) f*(2*∑ t ∈ range (NT+1), ip vol (Wf L t) f) - ∑ c ∈ range 2, ∑ a ∈ range NO, ∑ b ∈ range NO, eps c a b*ip vol (Ob b) f^2 := by
      rw [← sum_product' (range 2), sum_comm, ← sum_sub_distrib]; sc L h; rw [o h, w h, ← sum_mul, sum_product]; /-> L : ℕ;  h : L ∈ range NO  ⊢ ip vol (Ob L) f * (2 * … - (∑ c ∈ range 2, ∑ a ∈ range NO, eps c a L) * ip vol (Ob L) f) = ip vol (Ob L) f * (2 * ∑ t ∈ range (NT + 1), ip vol (Wf L t) f) - (∑ x ∈ range 2, ∑ y ∈ range NO, eps (x, y).1 (x, y).2 L) * ip vol (Ob L) f ^ 2 -/ ring
    simp only [sum_sub_distrib]; /-> ⊢ … ≤ … + (∑ x ∈ range 2, (1 + ↑x) * ∑ m ∈ range (nm x), ip vol (cT (FF x m) f) (cT (FF x m) f) - ∑ x ∈ range 2, ∑ a ∈ range NO, ∑ b ∈ range NO, eps x a b * ip vol (Ob b) f ^ 2) + … + … -/ linarith [locV F n s, pairL F n.l]
  simp only [sum_add_distrib, FF_n F] at this
  simp only [Elow, Cpair]; push_cast; /-> ⊢ Enuc - Jaux / 2 - 33 * wf 0 0 - 2145 * rk 15 + 66 * (mu - ∑ A ∈ range 15, rk A) - (∑ x ∈ range 2, (1 + ↑x) * ∑ m ∈ range (nm x), FN x m + ∑ L ∈ range NO, ∑ t ∈ range (NT + 1), 4 * lk L t) - ∑ f ∈ range NK, 2 * ∑ n ∈ range NX, uc (NO + NO + NF + f) n * UG n (NO + NO + NF + f) ≤ (molecule 66 33 nuclei).energy ψ -/ linarith
end Numerics
end
theorem main : Facts → Claim (-785.095) ∧ ¬Claim (-744.264) := by
  intro F
  --> F : Facts
  obtain ⟨φ, s, h⟩ := Numerics.upp F F.f19
  --> φ : (Fin 66 → Space) → ℝ;  s : (molecule 66 33 nuclei).IsState φ
  --> h : (molecule 66 33 nuclei).energy φ < -744.264
  have l : _ ∈ lowerBounds ((molecule 66 33 nuclei).energy '' {ψ | (molecule 66 33 nuclei).IsState ψ}) :=
    Set.forall_mem_image.2 fun _ s => F.f17.trans (Numerics.low F s)
  --> l : -785.095 ∈ lowerBounds ((molecule 66 33 nuclei).energy '' {ψ | (molecule 66 33 nuclei).IsState ψ})
  exact ⟨le_csInf ⟨_, φ, s, rfl⟩ l, not_le.2 ((csInf_le ⟨_, l⟩ ⟨φ, s, rfl⟩).trans_lt h)⟩
end
```
